# C₂²⁺: point density: bounds proved in Lean

## Problem

I want rigorous lower and upper bounds on the electron density at a point in the ground state of C₂²⁺ with its nuclei 2.548 bohr apart. That is the density of the electrons of both spins at the point (0, 0, 0), in bohr⁻³. The Hamiltonian is the nonrelativistic Coulomb one, with fixed point nuclei, whose positions the Lean file below gives in bohr. If the lowest level is degenerate, I want the least value over its real wave functions.

## Result

The exact value is between 0 and 3.203482.

## The claim in Lean 4

```lean
import Mathlib

open MeasureTheory

abbrev Space := EuclideanSpace ℝ (Fin 3)

/-- `N` quantum particles: their masses, their potential energy, and a condition on their wave function. -/
structure Particles (N : ℕ) where
  mass : Fin N → ℝ
  potential : (Fin N → Space) → ℝ
  Allowed : ((Fin N → Space) → ℝ) → Prop

def Particles.IsState {N : ℕ} (S : Particles N) (ψ : (Fin N → Space) → ℝ) : Prop :=
  ContDiff ℝ (⊤ : ℕ∞) ψ ∧ HasCompactSupport ψ ∧ S.Allowed ψ ∧ ∫ x, ψ x ^ 2 = 1

noncomputable def kinetic {N : ℕ} (mass : Fin N → ℝ) (ψ : (Fin N → Space) → ℝ)
    (x : Fin N → Space) : ℝ :=
  ∑ i, ∑ k, fderiv ℝ ψ x (Pi.single i (EuclideanSpace.single k 1)) ^ 2 / (2 * mass i)

noncomputable def Particles.energy {N : ℕ} (S : Particles N) (ψ : (Fin N → Space) → ℝ) : ℝ :=
  ∫ x, (kinetic S.mass ψ x + S.potential x * ψ x ^ 2)

noncomputable def Particles.groundEnergy {N : ℕ} (S : Particles N) : ℝ :=
  sInf (S.energy '' {ψ | S.IsState ψ})

/-- The Pauli principle for electrons, of which the first `up` have spin up and the rest spin down. -/
def Pauli {N : ℕ} (up : ℕ) (ψ : (Fin N → Space) → ℝ) : Prop :=
  ∀ i j : Fin N, i ≠ j → (i.val < up ↔ j.val < up) → ∀ x, ψ (x ∘ Equiv.swap i j) = -ψ x

/-- The Coulomb energy of electrons at `x`, among nuclei given as (charge, position). -/
noncomputable def coulomb {N : ℕ} (nuclei : List (ℝ × Space)) (x : Fin N → Space) : ℝ :=
  ∑ i, ((∑ j ∈ Finset.Iio i, 1 / ‖x i - x j‖) - (nuclei.map fun n => n.1 / ‖x i - n.2‖).sum)

/-- The Coulomb repulsion of the nuclei, with each pair counted once. -/
noncomputable def nuclearRepulsion : List (ℝ × Space) → ℝ
  | [] => 0
  | n :: rest => (rest.map fun m => n.1 * m.1 / ‖n.2 - m.2‖).sum + nuclearRepulsion rest

/-- `N` electrons, `up` of them with spin up, among fixed nuclei. -/
noncomputable def molecule (N up : ℕ) (nuclei : List (ℝ × Space)) : Particles N where
  mass _ := 1
  potential x := coulomb nuclei x + nuclearRepulsion nuclei
  Allowed := Pauli up

/-- The same particles, with a further condition on their wave function. -/
def Particles.restrict {N : ℕ} (S : Particles N) (P : ((Fin N → Space) → ℝ) → Prop) : Particles N :=
  { S with Allowed := fun ψ => S.Allowed ψ ∧ P ψ }

/-- The same particles, with `V` added to their potential energy. -/
def Particles.perturb {N : ℕ} (S : Particles N) (V : (Fin N → Space) → ℝ) : Particles N :=
  { S with potential := fun x => S.potential x + V x }

/-- The energy levels, by the min-max principle. They are counted from 0, with multiplicity. -/
noncomputable def Particles.level {N : ℕ} (S : Particles N) (k : ℕ) : ℝ :=
  sInf {E | ∃ ψ : Fin (k + 1) → (Fin N → Space) → ℝ, ∀ c : Fin (k + 1) → ℝ, ∑ a, c a ^ 2 = 1 →
    S.IsState (∑ a, c a • ψ a) ∧ S.energy (∑ a, c a • ψ a) ≤ E}

noncomputable def mean {N : ℕ} (f ψ : (Fin N → Space) → ℝ) : ℝ :=
  ∫ x, f x * ψ x ^ 2

/-- The value of `A` in the ground state, or its least value if there are several: the lower limit of
`A ψ` as the energy of `ψ` tends to the lowest. -/
noncomputable def Particles.groundValue {N : ℕ} (S : Particles N) (A : ((Fin N → Space) → ℝ) → ℝ) : ℝ :=
  sSup {a | ∃ ε > 0, ∀ ψ, S.IsState ψ → S.energy ψ ≤ S.groundEnergy + ε → a ≤ A ψ}

/-- The ground state's mean of a singular function, given as the limit of `f a` as `a` falls to 0. -/
noncomputable def Particles.singularMean {N : ℕ} (S : Particles N)
    (f : ℝ → (Fin N → Space) → ℝ) : ℝ :=
  Filter.liminf (fun a => S.groundValue (mean (f a))) (nhdsWithin 0 (Set.Ioi 0))

/-- As `a` falls to 0, `spike a ‖y‖` tends to Dirac's delta function in three dimensions. -/
noncomputable def spike (a r : ℝ) : ℝ :=
  3 * a ^ 2 / (4 * Real.pi * Real.sqrt (r ^ 2 + a ^ 2) ^ 5)

noncomputable def nuclei : List (ℝ × Space) :=
  [(6, !₂[0, 0, -1.274]), (6, !₂[0, 0, 1.274])]

noncomputable def quantity : ℝ :=
  (molecule 10 5 nuclei).singularMean fun a x => ∑ i, spike a ‖x i - !₂[0, 0, 0]‖

def Claim (bound : ℝ) : Prop :=
  bound ≤ quantity
```

## Numerical facts

These assertions were checked in ball arithmetic. The proof assumes them, as the proposition `Facts` about exact real numbers, with their definitions in the namespace `Numerics`. A body of `...` stands for an array in the certificate.

```python
bits=64
def NI()->Nat: ...
def ng()->Nat: ...
def nb()->Nat: ...
def NJ(pb:Nat)->Nat: ...
def nk(pb:Nat)->Nat: ...
def root(pb:Nat,n:Nat)->Nat: ...
def axis(pb:Nat,n:Nat)->Nat: ...
def child(pb:Nat,n:Nat)->Nat: ...
def lam()->Real: ...
def beta()->Real: ...
def g0()->Real: ...
def lev(pb:Nat)->Real: ...
def ba(p:Nat)->Real: ...
def gx(pb:Nat,i:Nat)->Real: ...
def gy(pb:Nat,i:Nat)->Real: ...
def slab(pb:Nat,i:Nat)->Real: ...
def bc(p:Nat,k:Nat)->Real: ...
def orb(p:Nat,k:Nat)->Real: ...
def gd(p:Nat,k:Nat)->Real: ...
def kd(pb:Nat,i:Nat,j:Nat)->Real: ...
def Wd(pb:Nat,i:Nat,j:Nat)->Real: ...
def Ld(pb:Nat,i:Nat,j:Nat)->Real: ...
def Pd(pb:Nat,i:Nat,j:Nat)->Real: ...
def Bd(pb:Nat,i:Nat,j:Nat)->Real: ...
def Sq(pb:Nat,i:Nat,j:Nat)->Real: ...
def SD(pb:Nat,i:Nat,j:Nat)->Real: ...
def SS(k:Nat,pb:Nat,j:Nat,n:Nat)->Nat: ...
def rd(pb:Nat,k:Nat,i:Nat,j:Nat)->Real: ...
def Fd(pb:Nat,k:Nat,i:Nat,j:Nat)->Real: ...

def gv(p:Real)->Real: return sqrt(pi/p)**3
def slp(a1:Real,a2:Real,a3:Real)->Real: return abs(a1)+abs(a2)+abs(a3)
def linT(c:Nat,k0:Real,k1:Real,k2:Real,k3:Real,x:Real,y:Real,z:Real)->Real:
    return abs(k1)*x+abs(k2)*y+abs(k3)*z if c==4 else k0+k1*x+k2*y+k3*z if c==0 else k1*x+k2*y+k3*z
def mulT(c:Nat,a0:Real,a1:Real,a2:Real,a3:Real,a4:Real,b0:Real,b1:Real,b2:Real,b3:Real,b4:Real)->Real:
    return a0*b0 if c==0 else a0*b1+a1*b0 if c==1 else a0*b2+a2*b0 if c==2 else a0*b3+a3*b0 if c==3 else a4*abs(b0)+b4*abs(a0)+(slp(a1,a2,a3)+a4)*(slp(b1,b2,b3)+b4)
def rem(d:Real)->Real: return (exp(d)-1-d)/2
def expT(c:Nat,E:Real,R:Real,x:Real)->Real: return E*(1+R) if c==0 else E*(R+x) if c==4 else E*x
def low(a0:Real,a1:Real,a2:Real,a3:Real,a4:Real)->Real: return a0-(slp(a1,a2,a3)+a4)
def isqT(c:Nat,a0:Real,d:Real,x:Real)->Real:
    R=d**2/(4*a0*(a0-d))
    return (1+R if c==0 else R+x/(2*a0) if c==4 else -x/(2*a0))/sqrt(a0)
def varT(c:Nat,k:Nat,a:Real,b:Real)->Real: return (a+b)/2 if c==0 else (b-a)/2 if c==k else 0
def pick(c:Nat,a0:Real,a1:Real,a2:Real,a3:Real,a4:Real,a5:Real,a6:Real,a7:Real)->Real:
    return a0 if c==0 else a1 if c==1 else a2 if c==2 else a3 if c==3 else a4 if c==4 else a5 if c==5 else a6 if c==6 else a7
def ph(pb:Nat,k:Nat,l:Nat,c:Nat)->Real:
    t=kd(pb,k,0);g=kd(pb,k,1);Z=kd(pb,k,2);b=rd(pb,k,l,0);C=rd(pb,k,l,1)
    N=gv(2*t+b)/gv(4*t);u=2*t*b/(2*t+b);m=N*kd(pb,k,4)*rd(pb,k,l,3)*2*t/(2*t+b);v=N*kd(pb,k,4)*rd(pb,k,l,4)
    return pick(c,N*kd(pb,k,3)*rd(pb,k,l,2)+m*Z*C-v*Z,v-m*(Z+C),m,m,-g*Z**2-u*C**2,2*g*Z+2*u*C,-g-u,-g-u)
def gram(pb:Nat,k:Nat,l:Nat,m:Nat)->Real:
    a=rd(pb,k,l,0);b=rd(pb,k,m,0);d=rd(pb,k,m,1)-rd(pb,k,l,1)
    return gv(a+b)/gv(4*kd(pb,k,0))*exp(-(a*b/(a+b))*d**2)*(kd(pb,k,3)*rd(pb,k,l,2)*rd(pb,k,m,2)+kd(pb,k,4)*((rd(pb,k,l,3)*b/(a+b)*d+rd(pb,k,l,4))*(rd(pb,k,m,4)-rd(pb,k,m,3)*a/(a+b)*d)+3*rd(pb,k,l,3)*rd(pb,k,m,3)/(2*(a+b))))
@table(2)
def Gram(pb:Nat)->Real: return sum(gram(pb,k,l,m) for k in range(nk(pb)) for l in range(8) for m in range(8))
@table(2,800,8)
def PH(pb:Nat,n:Nat,c:Nat)->Real: return ph(pb,n//8,n%8,c)
@table(2,100,8)
def DG(pb:Nat,k:Nat,c:Nat)->Real:
    g=kd(pb,k,1);Z=kd(pb,k,2);d=kd(pb,k,4)
    return pick(c,kd(pb,k,3)+d*Z**2,-2*d*Z,d,d,-2*g*Z**2,4*g*Z,-2*g,-2*g)
@table(2,100,8)
def KL(pb:Nat,k:Nat,c:Nat)->Real: return -kd(pb,k,4)/4 if c==3 else -kd(pb,k,0)-kd(pb,k,1)/2 if c==7 else DG(pb,k,c)
@table(ng(),8)
def GS(k:Nat,c:Nat)->Real: return pick(c,gd(k,3),0,0,0,-gd(k,1)*gd(k,2)**2,2*gd(k,1)*gd(k,2),-gd(k,0),-gd(k,1))
@table(ng(),8)
def LG(k:Nat,c:Nat)->Real:
    a=gd(k,0);g=gd(k,1);Z=gd(k,2);w=gd(k,3)
    return pick(c,w*(4*g**2*Z**2-4*a-2*g),-8*w*g**2*Z,4*w*a**2,4*w*g**2,-g*Z**2,2*g*Z,-a,-g)
def rate(R:Real,a5:Real,a6:Real,a7:Real)->Real: return -max(a6,a7)-abs(a5)/R
def tail(R:Real,a0:Real,a1:Real,a2:Real,a3:Real,a4:Real,r:Real)->Real: return (abs(a0)+abs(a1)+abs(a2)+abs(a3))*exp(a4)*R**4*exp(-r*R**2)
assert all(0<kd(pb,k,0) and 0<=kd(pb,k,3) and 0<=kd(pb,k,4) and all(0<rd(pb,k,l,0) for l in range(8)) for pb in range(2) for k in range(nk(pb)))
assert all(0<gd(k,0) and 0<gd(k,1) for k in range(ng()))
assert ng()%3==0 and all(gd(3*k,0)+gd(3*k+2,0)==2*gd(3*k+1,0) and gd(3*k,1)+gd(3*k+2,1)==2*gd(3*k+1,1) and gd(3*k+1,2)==gd(3*k,2) and gd(3*k+2,2)==gd(3*k,2) and 0<gd(3*k,3) and gd(3*k+1,3)**2<=4*gd(3*k,3)*gd(3*k+2,3) for k in range(ng()//3))
assert all(all(2<=rate(16384,PH(pb,k,5),PH(pb,k,6),PH(pb,k,7))*real(16384)**2 for k in range(nk(pb)*8)) and sum(tail(16384,PH(pb,k,0),PH(pb,k,1),PH(pb,k,2),PH(pb,k,3),PH(pb,k,4),rate(16384,PH(pb,k,5),PH(pb,k,6),PH(pb,k,7))) for k in range(nk(pb)*8))<=1 for pb in range(2))
assert all(all(2<=rate(16384,DG(pb,k,5),DG(pb,k,6),DG(pb,k,7))*real(16384)**2 for k in range(nk(pb))) and sum(tail(16384,DG(pb,k,0),DG(pb,k,1),DG(pb,k,2),DG(pb,k,3),DG(pb,k,4),rate(16384,DG(pb,k,5),DG(pb,k,6),DG(pb,k,7))) for k in range(nk(pb)))<=1 for pb in range(2))
assert all(all(2<=rate(16384,KL(pb,k,5),KL(pb,k,6),KL(pb,k,7))*real(16384)**2 for k in range(nk(pb))) and sum(tail(16384,KL(pb,k,0),KL(pb,k,1),KL(pb,k,2),KL(pb,k,3),KL(pb,k,4),rate(16384,KL(pb,k,5),KL(pb,k,6),KL(pb,k,7))) for k in range(nk(pb)))<=1 for pb in range(2))
assert all(2<=rate(16384,GS(k,5),GS(k,6),GS(k,7))*real(16384)**2 for k in range(ng())) and sum(tail(16384,GS(k,0),GS(k,1),GS(k,2),GS(k,3),GS(k,4),rate(16384,GS(k,5),GS(k,6),GS(k,7))) for k in range(ng()))<=1
assert all(2<=rate(16384,LG(k,5),LG(k,6),LG(k,7))*real(16384)**2 for k in range(ng())) and sum(tail(16384,LG(k,0),LG(k,1),LG(k,2),LG(k,3),LG(k,4),rate(16384,LG(k,5),LG(k,6),LG(k,7))) for k in range(ng()))<=1
def box(pb:Nat,z0:Real,z1:Real,s0:Real,s1:Real,r0:Real,r1:Real)->Nat:
    @table(5)
    def tz(c:Nat)->Real: return varT(c,1,z0,z1)
    @table(5)
    def ts(c:Nat)->Real: return varT(c,2,s0,s1)
    @table(5)
    def tr(c:Nat)->Real: return varT(c,3,r0,r1)
    @table(5)
    def tv(c:Nat)->Real: return mulT(c,tr(0),tr(1),tr(2),tr(3),tr(4),tr(0),tr(1),tr(2),tr(3),tr(4))
    @table(5)
    def tzz(c:Nat)->Real: return mulT(c,tz(0),tz(1),tz(2),tz(3),tz(4),tz(0),tz(1),tz(2),tz(3),tz(4))
    @table(5)
    def tP(c:Nat)->Real: return linT(c,0,1,1,0,ts(c),tzz(c),ts(c))
    @table(nk(pb),5)
    def tKa(k:Nat,c:Nat)->Real: return linT(c,KL(pb,k,0),KL(pb,k,1),KL(pb,k,2),KL(pb,k,3),tz(c),tP(c),tv(c))
    @table(nk(pb),5)
    def tKb(k:Nat,c:Nat)->Real: return linT(c,KL(pb,k,4),KL(pb,k,5),KL(pb,k,6),KL(pb,k,7),tz(c),tP(c),tv(c))
    @table(nk(pb))
    def tKe(k:Nat)->Real: return exp(tKb(k,0))
    @table(nk(pb))
    def tKr(k:Nat)->Real: return rem(slp(tKb(k,1),tKb(k,2),tKb(k,3))+tKb(k,4))
    @table(nk(pb),5)
    def tKx(k:Nat,c:Nat)->Real: return expT(c,tKe(k),tKr(k),tKb(k,c))
    @table(5)
    def tK(c:Nat)->Real: return sum(mulT(c,tKa(k,0),tKa(k,1),tKa(k,2),tKa(k,3),tKa(k,4),tKx(k,0),tKx(k,1),tKx(k,2),tKx(k,3),tKx(k,4)) for k in range(nk(pb)))
    @table(5)
    def tm(c:Nat)->Real: return mulT(c,tr(0),tr(1),tr(2),tr(3),tr(4),tK(0),tK(1),tK(2),tK(3),tK(4))
    @table(5)
    def tw(c:Nat)->Real: return linT(c,1,-1,0,0,tm(c),tm(c),tm(c))
    return 1 if 0<=low(tw(0),tw(1),tw(2),tw(3),tw(4)) else 0
def tree(pb:Nat,d:Nat,n:Nat,z0:Real,z1:Real,s0:Real,s1:Real,r0:Real,r1:Real)->Nat:
    return 0 if d==0 else tree(pb,d-1,n+1,z0,(z0+z1)/2,s0,s1,r0,r1)*tree(pb,d-1,n+child(pb,n),(z0+z1)/2,z1,s0,s1,r0,r1) if axis(pb,n)==0 else tree(pb,d-1,n+1,z0,z1,s0,(s0+s1)/2,r0,r1)*tree(pb,d-1,n+child(pb,n),z0,z1,(s0+s1)/2,s1,r0,r1) if axis(pb,n)==1 else tree(pb,d-1,n+1,z0,z1,s0,s1,r0,(r0+r1)/2)*tree(pb,d-1,n+child(pb,n),z0,z1,s0,s1,(r0+r1)/2,r1) if axis(pb,n)==2 else box(pb,z0,z1,s0,s1,r0,r1)
def Ar(pb:Nat,i:Nat,j:Nat)->Real: return (gx(pb,i+1)-gx(pb,i))*(gy(pb,j+1)-gy(pb,j))
def Jlo(pb:Nat,i:Nat,j:Nat)->Real: return gx(pb,i)**2-max(gy(pb,j)**2,gy(pb,j+1)**2)
def Jm(pb:Nat,i:Nat,j:Nat)->Real: return ((gx(pb,i)+gx(pb,i+1))/2)**2-(gy(pb,j)**2+gy(pb,j+1)**2)/2
def ylo(pb:Nat,j:Nat)->Real: return min(gy(pb,j)*gy(pb,j+1),min(gy(pb,j)**2,gy(pb,j+1)**2))
def Jhi(pb:Nat,i:Nat,j:Nat)->Real: return gx(pb,i+1)**2-ylo(pb,j)
def fn(pb:Nat,k:Nat,i:Nat,j:Nat)->Real:
    return 0 if Fd(pb,k,i,j)==0 else Ar(pb,i,j)*Fd(pb,k,i,j)**2*(Jlo(pb,i,j)+Jhi(pb,i,j)-Jm(pb,i,j))/(Jlo(pb,i,j)*Jhi(pb,i,j))
@table(2)
def Fn(pb:Nat)->Real: return sum(fn(pb,k,i,j) for k in range(5) for j in range(NJ(pb)) for i in range(NI()))
Etr=-88.4525
U0=(9*lev(0)-2*Fn(0)-Gram(0)/2-Etr)/lam()
def kden(s:Real,a:Real,b:Real)->Real: return 2*(s*(a*b-1)+min(s*(a**2-1),s*(b**2-1)))
def kap(s:Real,a:Real,b:Real)->Real: return (b-a)**2/kden(s,a,b)
def Cv(pb:Nat,i:Nat,j:Nat)->Real: return max(0,51*Ld(pb,i,j)-Wd(pb,i,j))
def pe(p:Real,C:Real,s:Real,a:Real,b:Real)->Real: return (p-kap(s,a,b)*C)/(1+kap(s,a,b))*2/(b-a)**2
def px(pb:Nat,i:Nat,j:Nat)->Real: return pe(Pd(pb,i,j),Cv(pb,i,j),1,gx(pb,i),gx(pb,i+1))
def py(pb:Nat,i:Nat,j:Nat)->Real: return pe(Pd(pb,i,j),Cv(pb,i,j),-1,gy(pb,j),gy(pb,j+1))
def ser(a:Real,b:Real)->Real: return a*b/(a+b)
def cx(pb:Nat,i:Nat,j:Nat)->Real: return (gx(pb,i+1)**2-1)*ser(Ar(pb,i,j)*px(pb,i,j),Ar(pb,i+1,j)*px(pb,i+1,j)) if i+1<NI() else 0
def cy(pb:Nat,i:Nat,j:Nat)->Real: return (1-gy(pb,j+1)**2)*ser(Ar(pb,i,j)*py(pb,i,j),Ar(pb,i,j+1)*py(pb,i,j+1)) if j+1<NJ(pb) else 0
def az(pb:Nat,i:Nat,j:Nat)->Real: return 1/(gx(pb,i+1)**2-1)+1/(1-ylo(pb,j))
def dia(pb:Nat,s:Nat,i:Nat,j:Nat)->Real: return Ar(pb,i,j)*(Wd(pb,i,j)-Ld(pb,i,j)/50+s*Pd(pb,i,j)*az(pb,i,j))
def ff(pb:Nat,s:Nat,k:Nat,i:Nat,j:Nat)->Real: return Ar(pb,i,j)*Fd(pb,k,i,j) if s==0 else 0
@table(2,NJ(1)+1,(NI()+5)*(NI()+6)//2)
def S1(pb:Nat,j:Nat,n:Nat)->Nat: return 0 if j==0 else (SS(0,pb,j,n)+256*SS(1,pb,j,n)+65536*SS(2,pb,j,n)+16777216*SS(3,pb,j,n)+4294967168+3*S1(pb,j-1,n)+S1(pb,j-3,n)+3*(4294967296-S1(pb,j-2,n)))%4294967296
def Sm(pb:Nat,s:Nat,j:Nat,a:Nat,b:Nat)->Real:
    return ((real(0) if a<NI() else 1) if a==b else 0) if j==0 else ((real((S1(pb,j,a*(a+1)//2+b)+2147483648)%4294967296)-2147483648)*Sq(pb,j,a)*Sq(pb,j,b) if b<=a else 0) if s==0 else (SD(pb,j,a) if a==b else 0)
@table(2,2,NJ(1),5,2*NI()+10)
def ell(pb:Nat,s:Nat,j:Nat,k:Nat,a:Nat)->Real:
    return (ff(pb,s,k,a,j) if a<NI() else 0)+(real(1) if a==NI()+5+(NI()+k) else 0)-(real(1) if a==NI()+k else 0)
def ent(pb:Nat,s:Nat,j:Nat,a:Nat,b:Nat)->Real:
    return (Sm(pb,s,j,a,b) if a<NI()+5 and b<NI()+5 else 0)-(Sm(pb,s,j+1,a-(NI()+5),b-(NI()+5)) if NI()+5<=a and NI()+5<=b else 0)+(dia(pb,s,a-(0),j) if b==(0)+(a-(0)) and (0)<=a and a<(0)+NI() else 0)+((cx(pb,a-(0),j) if b==(0)+(a-(0)) and (0)<=a and a<(0)+NI() else 0)+(cx(pb,a-(1),j) if b==(1)+(a-(1)) and (1)<=a and a<(1)+NI() else 0)-2*(cx(pb,a-(0),j) if b==(1)+(a-(0)) and (0)<=a and a<(0)+NI() else 0))+((cy(pb,a-(0),j) if b==(0)+(a-(0)) and (0)<=a and a<(0)+NI() else 0)+(cy(pb,a-(NI()+5),j) if b==(NI()+5)+(a-(NI()+5)) and (NI()+5)<=a and a<(NI()+5)+NI() else 0)-2*(cy(pb,a-(0),j) if b==(NI()+5)+(a-(0)) and (0)<=a and a<(0)+NI() else 0))+10000000*sum(ell(pb,s,j,k,a)*ell(pb,s,j,k,b) for k in range(5))
assert 1<lam() and lam()<=10 and 1<=beta() and beta()<=20 and 0<g0() and g0()<=10 and 0<=show(U0)+10 and lev(0)<=-0.02 and lev(1)<=-0.02
assert all(gx(pb,0)==1 and 13000<=gx(pb,NI()) and gy(pb,0)==-1 and gy(pb,NJ(pb))==1 for pb in range(2))
assert all(1<=gx(pb,i) and gx(pb,i)<gx(pb,i+1) and 0<kden(1,gx(pb,i),gx(pb,i+1)) for pb in range(2) for i in range(NI()))
assert all(-1<=gy(pb,j) and gy(pb,j)<gy(pb,j+1) and gy(pb,j+1)<=1 and 0<kden(-1,gy(pb,j),gy(pb,j+1)) for pb in range(2) for j in range(NJ(pb)))
assert all(0<=Ld(pb,i,j) and 0<=Pd(pb,i,j) and 0<px(pb,i,j) and 0<py(pb,i,j) and 0<=az(pb,i,j) and all(Fd(pb,k,i,j)==0 or 0<Jlo(pb,i,j) for k in range(5)) for pb in range(2) for j in range(NJ(pb)) for i in range(NI()))
assert show((Etr-10*lev(1)+2*Fn(1)+Gram(1)/2)/(4*pi*g0()))<=3.20348
assert all(psd(NI()+5+(NI()+5),lambda a,b:ent(pb,s,j,a,b)) for pb in range(2) for s in range(2) for j in range(NJ(pb)))

@table(nb(),nb())
def d2(p:Nat,q:Nat)->Real: return sum((bc(p,k)-bc(q,k))**2 for k in range(3))
@table(nb(),nb())
def ov(p:Nat,q:Nat)->Real: return gv(ba(p)+ba(q))*exp(-(ba(p)*ba(q)/(ba(p)+ba(q)))*d2(p,q))
@table(nb(),nb(),3)
def pc(p:Nat,q:Nat,k:Nat)->Real: return (ba(p)*bc(p,k)+ba(q)*bc(q,k))/(ba(p)+ba(q))
def cou(p:Real,d:Real)->Real: return 2*sqrt(p/pi)*boys(0,p*d)
def nuc(p:Nat,q:Nat,z:Real)->Real: return ov(p,q)*cou(ba(p)+ba(q),pc(p,q,0)**2+pc(p,q,1)**2+(pc(p,q,2)-z)**2)
def kin(p:Nat,q:Nat)->Real:
    u=ba(p)*ba(q)/(ba(p)+ba(q))
    return ov(p,q)*u*(3-2*u*d2(p,q))
def eri(p:Nat,q:Nat,r:Nat,s:Nat)->Real:
    return ov(p,q)*ov(r,s)*cou((ba(p)+ba(q))*(ba(r)+ba(s))/((ba(p)+ba(q))+(ba(r)+ba(s))),sum((pc(p,q,k)-pc(r,s,k))**2 for k in range(3)))
@table(11,10,nb())
def gs(k:Nat,a:Nat,r:Nat)->Real:
    return orb(a,r) if k==0 else gs(k-1,a,r)-sum(gs(k-1,a,p)*gs(k-1,k-1,q)*ov(p,q) for p in range(nb()) for q in range(nb()))/sum(gs(k-1,k-1,p)*gs(k-1,k-1,q)*ov(p,q) for p in range(nb()) for q in range(nb()))*gs(k-1,k-1,r) if k<=a and (k-1)//5==a//5 else gs(k-1,a,r)
@table(10)
def nrm(a:Nat)->Real: return sum(gs(a,a,p)*gs(a,a,q)*ov(p,q) for p in range(nb()) for q in range(nb()))
@table(10,nb())
def co(a:Nat,p:Nat)->Real: return gs(a,a,p)/sqrt(nrm(a))
@table(nb(),nb(),nb(),nb())
def ER(p:Nat,q:Nat,r:Nat,s:Nat)->Real: return eri(p,q,r,s) if p<=q and r<=s else 0
@table(10,10,nb(),nb())
def half(a:Nat,b:Nat,p:Nat,q:Nat)->Real:
    return sum(co(a,r)*sum(co(b,s)*ER(p,q,min(r,s),max(r,s)) for s in range(nb())) for r in range(nb())) if p<=q and a//5==b//5 else 0
def two(a:Nat,b:Nat,c:Nat,d:Nat)->Real: return sum(co(a,p)*co(b,q)*half(c,d,min(p,q),max(p,q)) for p in range(nb()) for q in range(nb()))
def one(a:Nat)->Real: return sum(co(a,p)*co(a,q)*(kin(p,q)-6*nuc(p,q,-1.274)-6*nuc(p,q,1.274)) for p in range(nb()) for q in range(nb()))
assert all(0<ba(p) for p in range(nb()))
assert all(0<nrm(a) for a in range(10))
assert show(sum(one(a) for a in range(10))+sum(two(a,a,b,b)-(two(a,b,b,a) if a//5==b//5 else 0) for a in range(10) for b in range(10))/2)<=Etr
def cell0(i:Nat,j:Nat)->Nat:
    @table(5)
    def tx(c:Nat)->Real: return varT(c,1,gx(0,i),gx(0,i+1))
    @table(5)
    def ty(c:Nat)->Real: return varT(c,2,gy(0,j),gy(0,j+1))
    @table(5)
    def txx(c:Nat)->Real: return mulT(c,tx(0),tx(1),tx(2),tx(3),tx(4),tx(0),tx(1),tx(2),tx(3),tx(4))
    @table(5)
    def tyy(c:Nat)->Real: return mulT(c,ty(0),ty(1),ty(2),ty(3),ty(4),ty(0),ty(1),ty(2),ty(3),ty(4))
    @table(5)
    def txy(c:Nat)->Real: return mulT(c,tx(0),tx(1),tx(2),tx(3),tx(4),ty(0),ty(1),ty(2),ty(3),ty(4))
    @table(5)
    def tz(c:Nat)->Real: return linT(c,0,1.274,0,0,txy(c),txy(c),txy(c))
    @table(5)
    def tv(c:Nat)->Real: return mulT(c,tz(0),tz(1),tz(2),tz(3),tz(4),tz(0),tz(1),tz(2),tz(3),tz(4))
    @table(5)
    def t1(c:Nat)->Real: return linT(c,-1.274**2,1.274**2,0,0,txx(c),txx(c),txx(c))
    @table(5)
    def t2(c:Nat)->Real: return linT(c,1,-1,0,0,tyy(c),tyy(c),tyy(c))
    @table(5)
    def tP(c:Nat)->Real: return mulT(c,t1(0),t1(1),t1(2),t1(3),t1(4),t2(0),t2(1),t2(2),t2(3),t2(4))
    @table(5)
    def tJ(c:Nat)->Real: return linT(c,0,1,-1,0,txx(c),tyy(c),txx(c))
    @table(nk(0)*8,5)
    def tFa(k:Nat,c:Nat)->Real: return linT(c,PH(0,k,0),PH(0,k,1),PH(0,k,2),PH(0,k,3),tz(c),tP(c),tv(c))
    @table(nk(0)*8,5)
    def tFb(k:Nat,c:Nat)->Real: return linT(c,PH(0,k,4),PH(0,k,5),PH(0,k,6),PH(0,k,7),tz(c),tP(c),tv(c))
    @table(nk(0)*8)
    def tFe(k:Nat)->Real: return exp(tFb(k,0))
    @table(nk(0)*8)
    def tFr(k:Nat)->Real: return rem(slp(tFb(k,1),tFb(k,2),tFb(k,3))+tFb(k,4))
    @table(nk(0)*8,5)
    def tFx(k:Nat,c:Nat)->Real: return expT(c,tFe(k),tFr(k),tFb(k,c))
    @table(5)
    def tF(c:Nat)->Real: return sum(mulT(c,tFa(k,0),tFa(k,1),tFa(k,2),tFa(k,3),tFa(k,4),tFx(k,0),tFx(k,1),tFx(k,2),tFx(k,3),tFx(k,4)) for k in range(nk(0)*8))
    @table(nk(0),5)
    def tDa(k:Nat,c:Nat)->Real: return linT(c,DG(0,k,0),DG(0,k,1),DG(0,k,2),DG(0,k,3),tz(c),tP(c),tv(c))
    @table(nk(0),5)
    def tDb(k:Nat,c:Nat)->Real: return linT(c,DG(0,k,4),DG(0,k,5),DG(0,k,6),DG(0,k,7),tz(c),tP(c),tv(c))
    @table(nk(0))
    def tDe(k:Nat)->Real: return exp(tDb(k,0))
    @table(nk(0))
    def tDr(k:Nat)->Real: return rem(slp(tDb(k,1),tDb(k,2),tDb(k,3))+tDb(k,4))
    @table(nk(0),5)
    def tDx(k:Nat,c:Nat)->Real: return expT(c,tDe(k),tDr(k),tDb(k,c))
    @table(5)
    def tD(c:Nat)->Real: return sum(mulT(c,tDa(k,0),tDa(k,1),tDa(k,2),tDa(k,3),tDa(k,4),tDx(k,0),tDx(k,1),tDx(k,2),tDx(k,3),tDx(k,4)) for k in range(nk(0)))
    @table(5)
    def t3(c:Nat)->Real: return linT(c,-lev(0),1,-0.5,0,tF(c),tD(c),tF(c))
    @table(5)
    def t4(c:Nat)->Real: return mulT(c,tJ(0),tJ(1),tJ(2),tJ(3),tJ(4),t3(0),t3(1),t3(2),t3(3),t3(4))
    @table(5)
    def tw(c:Nat)->Real: return linT(c,0,-12/1.274,1,0,tx(c),t4(c),tx(c))
    return 1 if Wd(0,i,j)<=tw(0)-tw(4)-abs(tw(3))-max(0,abs(tw(1))+abs(tw(2))-Ld(0,i,j)) and Pd(0,i,j)*1.274**2<=0.5 else 0
assert all(cell0(i,j)==1 for j in range(NJ(0)) for i in range(NI()))
def cell1(i:Nat,j:Nat)->Nat:
    @table(5)
    def tx(c:Nat)->Real: return varT(c,1,gx(1,i),gx(1,i+1))
    @table(5)
    def ty(c:Nat)->Real: return varT(c,2,gy(1,j),gy(1,j+1))
    @table(5)
    def txx(c:Nat)->Real: return mulT(c,tx(0),tx(1),tx(2),tx(3),tx(4),tx(0),tx(1),tx(2),tx(3),tx(4))
    @table(5)
    def tyy(c:Nat)->Real: return mulT(c,ty(0),ty(1),ty(2),ty(3),ty(4),ty(0),ty(1),ty(2),ty(3),ty(4))
    @table(5)
    def txy(c:Nat)->Real: return mulT(c,tx(0),tx(1),tx(2),tx(3),tx(4),ty(0),ty(1),ty(2),ty(3),ty(4))
    @table(5)
    def tz(c:Nat)->Real: return linT(c,0,1.274,0,0,txy(c),txy(c),txy(c))
    @table(5)
    def tv(c:Nat)->Real: return mulT(c,tz(0),tz(1),tz(2),tz(3),tz(4),tz(0),tz(1),tz(2),tz(3),tz(4))
    @table(5)
    def t1(c:Nat)->Real: return linT(c,-1.274**2,1.274**2,0,0,txx(c),txx(c),txx(c))
    @table(5)
    def t2(c:Nat)->Real: return linT(c,1,-1,0,0,tyy(c),tyy(c),tyy(c))
    @table(5)
    def tP(c:Nat)->Real: return mulT(c,t1(0),t1(1),t1(2),t1(3),t1(4),t2(0),t2(1),t2(2),t2(3),t2(4))
    @table(5)
    def tJ(c:Nat)->Real: return linT(c,0,1,-1,0,txx(c),tyy(c),txx(c))
    @table(nk(1)*8,5)
    def tFa(k:Nat,c:Nat)->Real: return linT(c,PH(1,k,0),PH(1,k,1),PH(1,k,2),PH(1,k,3),tz(c),tP(c),tv(c))
    @table(nk(1)*8,5)
    def tFb(k:Nat,c:Nat)->Real: return linT(c,PH(1,k,4),PH(1,k,5),PH(1,k,6),PH(1,k,7),tz(c),tP(c),tv(c))
    @table(nk(1)*8)
    def tFe(k:Nat)->Real: return exp(tFb(k,0))
    @table(nk(1)*8)
    def tFr(k:Nat)->Real: return rem(slp(tFb(k,1),tFb(k,2),tFb(k,3))+tFb(k,4))
    @table(nk(1)*8,5)
    def tFx(k:Nat,c:Nat)->Real: return expT(c,tFe(k),tFr(k),tFb(k,c))
    @table(5)
    def tF(c:Nat)->Real: return sum(mulT(c,tFa(k,0),tFa(k,1),tFa(k,2),tFa(k,3),tFa(k,4),tFx(k,0),tFx(k,1),tFx(k,2),tFx(k,3),tFx(k,4)) for k in range(nk(1)*8))
    @table(nk(1),5)
    def tDa(k:Nat,c:Nat)->Real: return linT(c,DG(1,k,0),DG(1,k,1),DG(1,k,2),DG(1,k,3),tz(c),tP(c),tv(c))
    @table(nk(1),5)
    def tDb(k:Nat,c:Nat)->Real: return linT(c,DG(1,k,4),DG(1,k,5),DG(1,k,6),DG(1,k,7),tz(c),tP(c),tv(c))
    @table(nk(1))
    def tDe(k:Nat)->Real: return exp(tDb(k,0))
    @table(nk(1))
    def tDr(k:Nat)->Real: return rem(slp(tDb(k,1),tDb(k,2),tDb(k,3))+tDb(k,4))
    @table(nk(1),5)
    def tDx(k:Nat,c:Nat)->Real: return expT(c,tDe(k),tDr(k),tDb(k,c))
    @table(5)
    def tD(c:Nat)->Real: return sum(mulT(c,tDa(k,0),tDa(k,1),tDa(k,2),tDa(k,3),tDa(k,4),tDx(k,0),tDx(k,1),tDx(k,2),tDx(k,3),tDx(k,4)) for k in range(nk(1)))
    @table(5)
    def t3(c:Nat)->Real: return linT(c,-lev(1),1,-0.5,0,tF(c),tD(c),tF(c))
    @table(nk(0)*8,5)
    def tHa(k:Nat,c:Nat)->Real: return linT(c,PH(0,k,0),PH(0,k,1),PH(0,k,2),PH(0,k,3),tz(c),tP(c),tv(c))
    @table(nk(0)*8,5)
    def tHb(k:Nat,c:Nat)->Real: return linT(c,PH(0,k,4),PH(0,k,5),PH(0,k,6),PH(0,k,7),tz(c),tP(c),tv(c))
    @table(nk(0)*8)
    def tHe(k:Nat)->Real: return exp(tHb(k,0))
    @table(nk(0)*8)
    def tHr(k:Nat)->Real: return rem(slp(tHb(k,1),tHb(k,2),tHb(k,3))+tHb(k,4))
    @table(nk(0)*8,5)
    def tHx(k:Nat,c:Nat)->Real: return expT(c,tHe(k),tHr(k),tHb(k,c))
    @table(5)
    def tH(c:Nat)->Real: return sum(mulT(c,tHa(k,0),tHa(k,1),tHa(k,2),tHa(k,3),tHa(k,4),tHx(k,0),tHx(k,1),tHx(k,2),tHx(k,3),tHx(k,4)) for k in range(nk(0)*8))
    @table(nk(0),5)
    def tEa(k:Nat,c:Nat)->Real: return linT(c,DG(0,k,0),DG(0,k,1),DG(0,k,2),DG(0,k,3),tz(c),tP(c),tv(c))
    @table(nk(0),5)
    def tEb(k:Nat,c:Nat)->Real: return linT(c,DG(0,k,4),DG(0,k,5),DG(0,k,6),DG(0,k,7),tz(c),tP(c),tv(c))
    @table(nk(0))
    def tEe(k:Nat)->Real: return exp(tEb(k,0))
    @table(nk(0))
    def tEr(k:Nat)->Real: return rem(slp(tEb(k,1),tEb(k,2),tEb(k,3))+tEb(k,4))
    @table(nk(0),5)
    def tEx(k:Nat,c:Nat)->Real: return expT(c,tEe(k),tEr(k),tEb(k,c))
    @table(5)
    def tE(c:Nat)->Real: return sum(mulT(c,tEa(k,0),tEa(k,1),tEa(k,2),tEa(k,3),tEa(k,4),tEx(k,0),tEx(k,1),tEx(k,2),tEx(k,3),tEx(k,4)) for k in range(nk(0)))
    @table(ng(),5)
    def tGa(k:Nat,c:Nat)->Real: return linT(c,GS(k,0),GS(k,1),GS(k,2),GS(k,3),tz(c),tP(c),tv(c))
    @table(ng(),5)
    def tGb(k:Nat,c:Nat)->Real: return linT(c,GS(k,4),GS(k,5),GS(k,6),GS(k,7),tz(c),tP(c),tv(c))
    @table(ng())
    def tGe(k:Nat)->Real: return exp(tGb(k,0))
    @table(ng())
    def tGr(k:Nat)->Real: return rem(slp(tGb(k,1),tGb(k,2),tGb(k,3))+tGb(k,4))
    @table(ng(),5)
    def tGx(k:Nat,c:Nat)->Real: return expT(c,tGe(k),tGr(k),tGb(k,c))
    @table(5)
    def tG(c:Nat)->Real: return sum(mulT(c,tGa(k,0),tGa(k,1),tGa(k,2),tGa(k,3),tGa(k,4),tGx(k,0),tGx(k,1),tGx(k,2),tGx(k,3),tGx(k,4)) for k in range(ng()))
    @table(ng(),5)
    def tLa(k:Nat,c:Nat)->Real: return linT(c,LG(k,0),LG(k,1),LG(k,2),LG(k,3),tz(c),tP(c),tv(c))
    @table(ng(),5)
    def tLb(k:Nat,c:Nat)->Real: return linT(c,LG(k,4),LG(k,5),LG(k,6),LG(k,7),tz(c),tP(c),tv(c))
    @table(ng())
    def tLe(k:Nat)->Real: return exp(tLb(k,0))
    @table(ng())
    def tLr(k:Nat)->Real: return rem(slp(tLb(k,1),tLb(k,2),tLb(k,3))+tLb(k,4))
    @table(ng(),5)
    def tLx(k:Nat,c:Nat)->Real: return expT(c,tLe(k),tLr(k),tLb(k,c))
    @table(5)
    def tL(c:Nat)->Real: return sum(mulT(c,tLa(k,0),tLa(k,1),tLa(k,2),tLa(k,3),tLa(k,4),tLx(k,0),tLx(k,1),tLx(k,2),tLx(k,3),tLx(k,4)) for k in range(ng()))
    @table(5)
    def tU(c:Nat)->Real: return linT(c,U0,1,-lam()/2,0,tH(c),tE(c),tH(c))
    @table(5)
    def tJU(c:Nat)->Real: return mulT(c,tJ(0),tJ(1),tJ(2),tJ(3),tJ(4),tU(0),tU(1),tU(2),tU(3),tU(4))
    @table(5)
    def tQ(c:Nat)->Real: return linT(c,0,-48/1.274,4,0,tx(c),tJU(c),tx(c))
    @table(5)
    def t4(c:Nat)->Real: return linT(c,0,1,-1,0,t3(c),tL(c),t3(c))
    @table(5)
    def t5(c:Nat)->Real: return mulT(c,tJ(0),tJ(1),tJ(2),tJ(3),tJ(4),t4(0),t4(1),t4(2),t4(3),t4(4))
    @table(5)
    def t6(c:Nat)->Real: return mulT(c,tG(0),tG(1),tG(2),tG(3),tG(4),tQ(0),tQ(1),tQ(2),tQ(3),tQ(4))
    @table(5)
    def t7(c:Nat)->Real: return linT(c,0,-12/1.274,1,1,tx(c),t5(c),t6(c))
    @table(5)
    def t8(c:Nat)->Real: return linT(c,0,-beta(),-beta(),0,tP(c),tv(c),tP(c))
    @table(5)
    def tc(c:Nat)->Real: return expT(c,exp(t8(0)),rem(slp(t8(1),t8(2),t8(3))+t8(4)),t8(c))
    @table(5)
    def t9(c:Nat)->Real: return linT(c,2*beta(),4*beta(),0,0,t8(c),t8(c),t8(c))
    @table(5)
    def t10(c:Nat)->Real: return mulT(c,tJ(0),tJ(1),tJ(2),tJ(3),tJ(4),t9(0),t9(1),t9(2),t9(3),t9(4))
    @table(5)
    def t11(c:Nat)->Real: return linT(c,0,g0(),g0(),0,tQ(c),t10(c),tQ(c))
    @table(5)
    def tB(c:Nat)->Real: return mulT(c,tc(0),tc(1),tc(2),tc(3),tc(4),t11(0),t11(1),t11(2),t11(3),t11(4))
    @table(5)
    def ta(c:Nat)->Real: return varT(c,3,0,0.000000000001)
    @table(5)
    def ts(c:Nat)->Real: return linT(c,Bd(1,i,j),1,1,1,tP(c),tv(c),ta(c))
    @table(5)
    def ti(c:Nat)->Real: return isqT(c,ts(0),slp(ts(1),ts(2),ts(3))+ts(4),ts(c))
    @table(5)
    def t12(c:Nat)->Real: return mulT(c,ti(0),ti(1),ti(2),ti(3),ti(4),tB(0),tB(1),tB(2),tB(3),tB(4))
    @table(5)
    def tw(c:Nat)->Real: return linT(c,0,1,1,0,t7(c),t12(c),t7(c))
    @table(5)
    def t13(c:Nat)->Real: return mulT(c,ti(0),ti(1),ti(2),ti(3),ti(4),tc(0),tc(1),tc(2),tc(3),tc(4))
    @table(5)
    def tp(c:Nat)->Real: return linT(c,0.5,2,2*g0(),0,tG(c),t13(c),tG(c))
    return 1 if Wd(1,i,j)<=tw(0)-tw(4)-abs(tw(3))-max(0,abs(tw(1))+abs(tw(2))-Ld(1,i,j)) and 0<low(ts(0),ts(1),ts(2),ts(3),ts(4)) and Pd(1,i,j)*1.274**2<=low(tp(0),tp(1),tp(2),tp(3),tp(4)) and 0<=Bd(1,i,j) and (Bd(1,i,j)==0 or 0<=low(tB(0),tB(1),tB(2),tB(3),tB(4))) else 0
assert all(cell1(i,j)==1 for j in range(NJ(1)) for i in range(NI()))
assert all(slab(pb,0)==-16384 and slab(pb,64)==16384 and all(tree(pb,200,root(pb,i),slab(pb,i),slab(pb,i+1),0,268435456,0,16384)==1 for i in range(64)) for pb in range(2))
```

The certificate's arrays, by value or by size: axis: 2 × 491780; child: 2 × 491780; NI = 200; NJ = [400, 800]; ng = 33; gd: 33 × 4; nb = 67; ba: 67; bc: 67 × 3; orb: 10 × 67; lam = 4.484702542323123; beta = 9.75; g0 = 0.897245963868961; nk = [72, 67]; kd: 2 × 100 × 5; rd: 2 × 100 × 8 × 5; lev = [-0.06775145224473784, -1.4809154371277475]; gx: 2 × 201; gy: 2 × 801; Fd: 2 × 5 × 200 × 800; SS: 4 × 2 × 801 × 21115; Sq: 2 × 801 × 205; SD: 2 × 801 × 205; Wd: 2 × 200 × 800; Ld: 2 × 200 × 800; Pd: 2 × 200 × 800; Bd: 2 × 200 × 800; slab: 2 × 65; root: 2 × 64.

The calls to `show` printed:

```text
[-2.553481565909611783471433 +/- 2.47e-16]
[3.203472988916944215248214 +/- 1.10e-16]
[-88.45292548968347693533198 +/- 4.96e-5]
```

## Proof

Comments that start with `-->` or `/->` are Lean's own output: what is new in the first goal and its hypotheses before the next tactic, apart from very long entries. In them, … is a subterm that hasn't changed since that goal or hypothesis was last shown.

```lean
-- Left out here: 21 repetitive declarations (f_kpos, f_gpos, f_gsq, …, f_tree).
noncomputable section
open MeasureTheory Finset Real
abbrev Eps := {e : ℝ × ℝ × ℝ // |e.1| ≤ 1 ∧ |e.2.1| ≤ 1 ∧ |e.2.2| ≤ 1}
def lp1 (e : Eps) (a : ℕ → ℝ) := a 1 * e.1.1 + a 2 * e.1.2.1 + a 3 * e.1.2.2
def TRep (e : Eps) (a : ℕ → ℝ) (x : ℝ) := |x - a 0 - lp1 e a| ≤ a 4
lemma amul {a b A B : ℝ} (h : |a| ≤ A) (k : |b| ≤ B) : |a*b| ≤ A*B := by
  rw [abs_mul]; exact mul_le_mul h k (abs_nonneg _) ((abs_nonneg _).trans h)
lemma aadd {a b A B : ℝ} (h : |a| ≤ A) (k : |b| ≤ B) : |a+b| ≤ A+B := (abs_add_le _ _).trans (add_le_add h k)
lemma ar (a : ℝ) : |a| ≤ |a| := le_rfl
lemma acv {a b A B : ℝ} (h : |a| ≤ A) (k : b = a) (l : B = A) : |b| ≤ B := by rwa [k,l]
section
open Numerics
variable {e : Eps} {a b d : ℕ → ℝ} {x y z : ℝ}
lemma rep_dev (h : TRep e a x) : |x - a 0| ≤ slp (a 1) (a 2) (a 3) + a 4 :=
  acv (aadd (aadd (aadd (amul (ar (a 1)) e.2.1) (amul (ar (a 2)) e.2.2.1)) (amul (ar (a 3)) e.2.2.2)) h) (by unfold lp1; ring) (by unfold slp; /-> ⊢ |a 1| + |a 2| + |a 3| + a 4 = |a 1| * 1 + |a 2| * 1 + |a 3| * 1 + a 4 -/ ring)
lemma rep_low (h : TRep e a x) : low (a 0) (a 1) (a 2) (a 3) (a 4) ≤ x := by
  have := (abs_le.1 (rep_dev h)).1; unfold low; /-> this : -(slp (a 1) (a 2) (a 3) + a 4) ≤ x - a 0  ⊢ a 0 - (slp (a 1) (a 2) (a 3) + a 4) ≤ x -/ linarith
lemma rep_lin (k0 k1 k2 k3 : ℝ) (h : TRep e a x) (k : TRep e b y) (l : TRep e d z) :
    TRep e (fun c => linT c k0 k1 k2 k3 (a c) (b c) (d c)) (k0+k1*x+k2*y+k3*z) :=
  acv (aadd (aadd (amul (ar k1) h) (amul (ar k2) k)) (amul (ar k3) l)) (by simp [lp1,linT]; ring) (by simp [linT])
lemma rep_mul (h : TRep e a x) (k : TRep e b y) :
    TRep e (fun c => mulT c (a 0) (a 1) (a 2) (a 3) (a 4) (b 0) (b 1) (b 2) (b 3) (b 4)) (x*y) :=
  acv (aadd (aadd (amul h (ar (b 0))) (amul k (ar (a 0)))) (amul (rep_dev h) (rep_dev k))) (by simp [lp1,mulT]; ring) (by simp [mulT])
lemma exp_rem (h : |x| ≤ y) : |exp x-1-x-rem y| ≤ rem y := by
  have h1 := add_one_le_exp x
  --> h1 : x + 1 ≤ rexp x
  have h2 : exp x - x ≤ exp |x| - |x| := by
    rcases le_total 0 x with k|k
    --> k : 0 ≤ x
    · rw [abs_of_nonneg k]
    --> k : x ≤ 0
    · rw [abs_of_nonpos k]; have := sinh_le_self_iff.2 k; rw [sinh_eq] at this; /-> this : (rexp x - rexp (-x)) / 2 ≤ x  ⊢ rexp x - x ≤ rexp (-x) - -x -/ linarith
  have h3 : exp y = exp |x| * exp (y-|x|) := by rw [← exp_add]; /-> ⊢ rexp y = rexp (|x| + (y - |x|)) -/ simp
  have h4 := add_one_le_exp (y-|x|)
  --> h4 : y - |x| + 1 ≤ rexp (y - |x|)
  have h5 := one_le_exp (abs_nonneg x)
  --> h5 : 1 ≤ rexp |x|
  unfold rem; rw [abs_le]; /-> ⊢ -((rexp y - 1 - y) / 2) ≤ rexp x - 1 - x - (rexp y - 1 - y) / 2 ∧ rexp x - 1 - x - (rexp y - 1 - y) / 2 ≤ (rexp y - 1 - y) / 2 -/ constructor <;> nlinarith
lemma rep_exp (h : TRep e a x) : TRep e (fun c => expT c (exp (a 0)) (rem (slp (a 1) (a 2) (a 3) + a 4)) (a c)) (exp x) :=
  acv (amul (ar (exp (a 0))) (aadd (exp_rem (rep_dev h)) h)) (by simp [lp1,expT,exp_sub]; field_simp; ring) (by simp [expT])
lemma isq_rem (h : |x-z| ≤ y) (k : 0 < z-y) : |√z/√x-1+(x-z)/(2*z)-y^2/(4*z*(z-y))| ≤ y^2/(4*z*(z-y)) := by
  obtain ⟨h1,h2⟩ := abs_le.1 h
  --> h1 : -y ≤ x - z;  h2 : x - z ≤ y
  have hx : 0 < x := by linarith
  have hz : 0 < z := by linarith
  have A : (x-z)^2/(4*z*x) ≤ y^2/(4*z*(z-y)) := div_le_div₀ (by positivity) (sq_le_sq' h1 h2) (by positivity) (by nlinarith)
  have B : 0 ≤ √z/√x-1+(x-z)/(2*z) ∧ 0 ≤ 2*((x-z)^2/(4*z*x)) - (√z/√x-1+(x-z)/(2*z)) := by
    obtain ⟨s,hs,rfl⟩ : ∃ s>0, s^2=x := ⟨√x,by positivity,sq_sqrt hx.le⟩
    --> ⊢ 0 ≤ √z / √(s ^ 2) - 1 + (s ^ 2 - z) / (2 * z) ∧ 0 ≤ 2 * ((s ^ 2 - z) ^ 2 / (4 * z * s ^ 2)) - (√z / √(s ^ 2) - 1 + (s ^ 2 - z) / (2 * z))
    obtain ⟨t,ht,rfl⟩ : ∃ s>0, s^2=z := ⟨√z,by positivity,sq_sqrt hz.le⟩
    --> ⊢ 0 ≤ √(t ^ 2) / √(s ^ 2) - 1 + (s ^ 2 - t ^ 2) / (2 * t ^ 2) ∧ 0 ≤ 2 * ((s ^ 2 - t ^ 2) ^ 2 / (4 * t ^ 2 * s ^ 2)) - (√(t ^ 2) / √(s ^ 2) - 1 + (s ^ 2 - t ^ 2) / (2 * t ^ 2))
    rw [sqrt_sq hs.le,sqrt_sq ht.le]
    --> ⊢ 0 ≤ t / s - 1 + (s ^ 2 - t ^ 2) / (2 * t ^ 2) ∧ 0 ≤ … - (t / s - 1 + (s ^ 2 - t ^ 2) / (2 * t ^ 2))
    exact ⟨(by positivity : 0 ≤ (s-t)^2*(s+2*t)/(2*s*t^2)).trans_eq (by field_simp; ring),(by positivity : 0 ≤ (s-t)^2/(2*s^2)).trans_eq (by field_simp; /-> ⊢ t ^ 2 * (s - t) ^ 2 * 4 = 2 ^ 2 * (s ^ 2 - t ^ 2) ^ 2 - s * 4 * (t ^ 2 * 2 * (t - s) + s * (s ^ 2 - t ^ 2)) -/ ring)⟩
  rw [abs_le]; /-> ⊢ -(y ^ 2 / (4 * z * (z - y))) ≤ … ∧ √z / √x - 1 + (x - z) / (2 * z) - y ^ 2 / (4 * z * (z - y)) ≤ y ^ 2 / (4 * z * (z - y)) -/ constructor <;> linarith [B.1,B.2]
lemma rep_isq (h : TRep e a x) (k : 0 < low (a 0) (a 1) (a 2) (a 3) (a 4)) :
    TRep e (fun c => isqT c (a 0) (slp (a 1) (a 2) (a 3) + a 4) (a c)) (1/√x) := by
  have h0 : 0 < a 0 := by have := (abs_nonneg _).trans (rep_dev h); unfold low at k; /-> k : 0 < a 0 - (slp (a 1) (a 2) (a 3) + a 4);  this : 0 ≤ slp (a 1) (a 2) (a 3) + a 4 -/ linarith
  have hx := k.trans_le (rep_low h)
  --> hx : 0 < x
  exact acv (amul (abs_of_pos (by positivity : 0 < 1/√(a 0))).le (aadd (isq_rem (rep_dev h) k) (amul ((abs_neg _).trans (abs_of_pos (by positivity : 0 < 1/(2*a 0)))).le h))) (by simp [lp1,isqT]; generalize (_:ℝ)^2/(4*a 0*_) = R; field_simp; ring) (by simp [isqT]; /-> ⊢ ((slp (a 1) (a 2) (a 3) + a 4) ^ 2 / (4 * a 0 * (a 0 - (slp (a 1) (a 2) (a 3) + a 4))) + a 4 / (2 * a 0)) / √(a 0) = (√(a 0))⁻¹ * ((slp (a 1) (a 2) (a 3) + a 4) ^ 2 / (4 * a 0 * (a 0 - (slp (a 1) (a 2) (a 3) + a 4))) + (a 0)⁻¹ * 2⁻¹ * a 4) -/ ring)
lemma rep_var {a b c d f g : ℝ} (h1 : x ∈ Set.Icc a b) (h2 : y ∈ Set.Icc c d) (h3 : z ∈ Set.Icc f g) :
    ∃ e, TRep e (fun n => varT n 1 a b) x ∧ TRep e (fun n => varT n 2 c d) y ∧ TRep e (fun n => varT n 3 f g) z := by
  have H {x a b : ℝ} (h : x ∈ Set.Icc a b) : ∃ t, |t| ≤ 1 ∧ x-(a+b)/2-(b-a)/2*t=0 := by
    obtain ⟨p,q,hp,hq,s,rfl⟩ := Icc_subset_segment h
    --> h1 : x ∈ Set.Icc a✝ b✝;  p q : ℝ;  hp : 0 ≤ p;  hq : 0 ≤ q;  s : p + q = 1
    --> h : p • a + q • b ∈ Set.Icc a b  ⊢ ∃ t, |t| ≤ 1 ∧ p • a + q • b - (a + b) / 2 - (b - a) / 2 * t = 0
    exact ⟨q-p,abs_le.2 ⟨by linarith,by linarith⟩,by simp; /-> ⊢ p * a + q * b - (a + b) / 2 - (b - a) / 2 * (q - p) = 0 -/ linear_combination (a+b)/2*s⟩
  obtain ⟨p,p1,p2⟩ := H h1; obtain ⟨q,q1,q2⟩ := H h2; obtain ⟨r,r1,r2⟩ := H h3
  --> p : ℝ;  p1 : |p| ≤ 1;  p2 : x - (a + b) / 2 - (b - a) / 2 * p = 0;  q : ℝ;  q1 : |q| ≤ 1
  --> q2 : y - (c + d) / 2 - (d - c) / 2 * q = 0;  r : ℝ;  r1 : |r| ≤ 1
  --> r2 : z - (f + g) / 2 - (g - f) / 2 * r = 0
  exact ⟨⟨(p,q,r),p1,q1,r1⟩,by simp [TRep,varT,lp1,p2,q2,r2]⟩
def ET (T : ℕ → ℝ) (z P v : ℝ) := (T 0+T 1*z+T 2*P+T 3*v)*exp (T 4+T 5*z+T 6*P+T 7*v)
def ES (T : ℕ → ℕ → ℝ) (n : ℕ) (z P v : ℝ) := ∑ k ∈ range n, ET (T k) z P v
lemma rep_sum {a : ℕ → ℕ → ℝ} {x : ℕ → ℝ} (n) (h : ∀ k, TRep e (a k) (x k)) : TRep e (fun c => ∑ k ∈ range n, a k c) (∑ k ∈ range n, x k) := by
  induction n with
  --> ⊢ TRep e (fun c => ∑ k ∈ range 0, a k c) (∑ k ∈ range 0, x k)
  | zero => simp [TRep,lp1]
  --> ih : TRep e (fun c => ∑ k ∈ range n, a k c) (∑ k ∈ range n, x k)
  --> ⊢ TRep e (fun c => ∑ k ∈ range (n + 1), a k c) (∑ k ∈ range (n + 1), x k)
  | succ n ih => exact acv (aadd ih (h n)) (by simp only [lp1,sum_range_succ]; ring) (by simp only [sum_range_succ])
def esT (T : ℕ → ℕ → ℝ) (n : ℕ) (a b d : ℕ → ℝ) (c : ℕ) : ℝ := ∑ k ∈ range n,
  let A c := linT c (T k 0) (T k 1) (T k 2) (T k 3) (a c) (b c) (d c)
  let B c := linT c (T k 4) (T k 5) (T k 6) (T k 7) (a c) (b c) (d c)
  let X c := expT c (exp (B 0)) (rem (slp (B 1) (B 2) (B 3) + B 4)) (B c)
  mulT c (A 0) (A 1) (A 2) (A 3) (A 4) (X 0) (X 1) (X 2) (X 3) (X 4)
lemma rep_es (T n) (h : TRep e a x) (k : TRep e b y) (l : TRep e d z) : TRep e (esT T n a b d) (ES T n x y z) := by
  have := rep_sum n fun i => rep_mul (rep_lin (T i 0) (T i 1) (T i 2) (T i 3) h k l) (rep_exp (rep_lin (T i 4) (T i 5) (T i 6) (T i 7) h k l))
  exact this
lemma of_ite {p : Prop} {i : Decidable p} (h : (@ite ℕ p i 1 0) = 1) : p := by by_contra k; simp [k] at h
def Tail (T : ℕ → ℕ → ℝ) (n : ℕ) := (∀ k < n, 2 ≤ rate 16384 (T k 5) (T k 6) (T k 7)*16384^2) ∧
  ∑ k ∈ range n, Numerics.tail 16384 (T k 0) (T k 1) (T k 2) (T k 3) (T k 4) (rate 16384 (T k 5) (T k 6) (T k 7)) ≤ 1
lemma tail1 (T : ℕ → ℝ) {R P v : ℝ} (hR : 1 ≤ R) (h : 2 ≤ rate R (T 5) (T 6) (T 7)*R^2) (hP : 0 ≤ P) (hv : 0 ≤ v) (hz : z^2 ≤ P+v) (hN : R^2 ≤ P+v) :
    |ET T z P v| *(P+v) ≤ Numerics.tail R (T 0) (T 1) (T 2) (T 3) (T 4) (rate R (T 5) (T 6) (T 7)) := by
  have z1 : |z| *R ≤ P+v := by nlinarith [sq_nonneg (|z|-R),sq_abs z]
  have z2 : |z| ≤ (P+v)/R := by rwa [le_div_iff₀ (by linarith)]
  have A : |T 0+T 1*z+T 2*P+T 3*v| ≤ (|T 0|+|T 1|+|T 2|+|T 3|)*(P+v) :=
    acv (aadd (aadd (aadd (amul (ar (T 0)) (show |1| ≤ P+v by simp; nlinarith)) (amul (ar (T 1)) (show |z| ≤ P+v by nlinarith [abs_nonneg z]))) (amul (ar (T 2)) (show |P| ≤ P+v by grind))) (amul (ar (T 3)) (show |v| ≤ P+v by grind))) (by ring) (by ring)
  have B : T 4+T 5*z+T 6*P+T 7*v ≤ T 4 + -rate R (T 5) (T 6) (T 7)*(P+v) := by
    unfold rate
    --> ⊢ T 4 + T 5 * z + T 6 * P + T 7 * v ≤ T 4 + -(-max (T 6) (T 7) - |T 5| / R) * (P + v)
    linear_combination (le_abs_self _).trans (amul (ar (T 5)) z2) + P*le_max_left (T 6) (T 7) + v*le_max_right (T 6) (T 7)
  unfold ET Numerics.tail
  --> ⊢ |(T 0 + T 1 * z + T 2 * P + T 3 * v) * rexp (T 4 + T 5 * z + T 6 * P + T 7 * v)| * (P + v) ≤ (|T 0| + |T 1| + |T 2| + |T 3|) * rexp (T 4) * R ^ 4 * rexp (-rate R (T 5) (T 6) (T 7) * R ^ 2)
  generalize rate R _ _ _ = r at *
  --> r : ℝ;  h : 2 ≤ r * R ^ 2;  B : T 4 + T 5 * z + T 6 * P + T 7 * v ≤ T 4 + -r * (P + v)
  --> ⊢ … ≤ … * rexp (-r * R ^ 2)
  have N0 : 0 ≤ P+v := by positivity
  generalize P+v = N at *
  --> N : ℝ;  hz : z ^ 2 ≤ N;  hN : R ^ 2 ≤ N;  z1 : |z| * R ≤ N;  z2 : |z| ≤ N / R
  --> A : |T 0 + T 1 * z + T 2 * P + T 3 * v| ≤ (|T 0| + |T 1| + |T 2| + |T 3|) * N
  --> B : T 4 + T 5 * z + T 6 * P + T 7 * v ≤ T 4 + -r * N;  N0 : 0 ≤ N
  --> ⊢ |(T 0 + T 1 * z + T 2 * P + T 3 * v) * rexp (T 4 + T 5 * z + T 6 * P + T 7 * v)| * N ≤ (|T 0| + |T 1| + |T 2| + |T 3|) * rexp (T 4) * R ^ 4 * rexp (-r * R ^ 2)
  have C : N ≤ R^2*exp (r*(N-R^2)/2) := by
    have := sub_nonneg.2 hN
    --> this : 0 ≤ N - R ^ 2
    linear_combination R^2*add_one_le_exp (r*(N-R^2)/2) + (N-R^2)/2*h
  rw [abs_mul,abs_exp]
  --> ⊢ |T 0 + T 1 * z + T 2 * P + T 3 * v| * … * N ≤ …
  calc _ ≤ (|T 0|+|T 1|+|T 2|+|T 3|)*(R^2*exp (r*(N-R^2)/2))*exp (T 4+ -r*N)*(R^2*exp (r*(N-R^2)/2)) := by gcongr; /-> ⊢ |T 0 + T 1 * z + T 2 * P + T 3 * v| ≤ (|T 0| + |T 1| + |T 2| + |T 3|) * (R ^ 2 * rexp (r * (N - R ^ 2) / 2)) -/ exact A.trans (by gcongr)
    _ = _ := by rw [show -r*R^2 = r*(N-R^2)/2+r*(N-R^2)/2+ -r*N by ring]; simp only [exp_add]; /-> ⊢ … * (rexp (T 4) * rexp (-r * N)) * … = … * (rexp (r * (N - R ^ 2) / 2) * rexp (r * (N - R ^ 2) / 2) * rexp (-r * N)) -/ ring
lemma Tail.le {T n} (h : Tail T n) {P v : ℝ} (hP : 0 ≤ P) (hv : 0 ≤ v) (hz : z^2 ≤ P+v) (hN : 16384^2 ≤ P+v) : |ES T n z P v| *(P+v) ≤ 1 := by
  refine le_trans ?_ h.2
  --> ⊢ |ES T n z P v| * (P + v) ≤ ∑ k ∈ range n, tail 16384 (T k 0) (T k 1) (T k 2) (T k 3) (T k 4) (rate 16384 (T k 5) (T k 6) (T k 7))
  unfold ES
  --> ⊢ |∑ k ∈ range n, ET (T k) z P v| * (P + v) ≤ …
  grw [abs_sum_le_sum_abs,sum_mul]
  --> ⊢ ∑ i ∈ range n, |ET (T i) z P v| * (P + v) ≤ …
  exact sum_le_sum fun k hk => tail1 _ (by norm_num) (h.1 k (mem_range.1 hk)) hP hv hz hN
end
end
noncomputable section
open MeasureTheory Finset Real
set_option maxHeartbeats 1000000
/-- An interval with a continuous probability density. -/
structure Av where
  a : ℝ
  b : ℝ
  w : ℝ → ℝ
  ab : a < b
  cw : Continuous w
  pos : ∀ u ∈ Set.Ioo a b, 0 ≤ w u
  one : ∫ u in a..b, w u = 1
def av (A : Av) (f : ℝ → ℝ) : ℝ := ∫ u in A.a..A.b, A.w u * f u
section
variable (A B : Av) {f g : ℝ → ℝ}
@[fun_prop] lemma av_cont {X : Type} [TopologicalSpace X] (F : X → ℝ → ℝ) (h : Continuous fun p : X × ℝ => F p.1 p.2) : Continuous fun x => av A (fun u => F x u) :=
  intervalIntegral.continuous_parametric_intervalIntegral_of_continuous' (f := fun x u => A.w u*F x u) ((A.cw.comp continuous_snd).mul h) _ _
lemma av_add (hf : Continuous f) (hg : Continuous g) : av A (fun u => f u+g u) = av A f+av A g := by
  simp only [av,mul_add]; /-> ⊢ ∫ (u : ℝ) in A.a..A.b, A.w u * f u + A.w u * g u = (∫ (u : ℝ) in A.a..A.b, A.w u * f u) + ∫ (u : ℝ) in A.a..A.b, A.w u * g u -/ exact intervalIntegral.integral_add ((A.cw.mul hf).intervalIntegrable _ _) ((A.cw.mul hg).intervalIntegrable _ _)
lemma av_sub (hf : Continuous f) (hg : Continuous g) : av A (fun u => f u-g u) = av A f-av A g := by
  simp only [av,mul_sub]; /-> ⊢ ∫ (u : ℝ) in A.a..A.b, A.w u * f u - A.w u * g u = (∫ (u : ℝ) in A.a..A.b, A.w u * f u) - ∫ (u : ℝ) in A.a..A.b, A.w u * g u -/ exact intervalIntegral.integral_sub ((A.cw.mul hf).intervalIntegrable _ _) ((A.cw.mul hg).intervalIntegrable _ _)
lemma av_mul (c : ℝ) : av A (fun u => c*f u) = c*av A f := by
  simp only [av,mul_left_comm _ c,intervalIntegral.integral_const_mul]
lemma av_mul' (c : ℝ) : av A (fun u => f u*c) = av A f*c := by simp only [mul_comm _ c,av_mul]
lemma av_const (c : ℝ) : av A (fun _ => c) = c := by simp [av,A.one]
lemma av_mono (h : ∀ u ∈ Set.Ioo A.a A.b, f u ≤ g u) (hf : Continuous f := by fun_prop) (hg : Continuous g := by fun_prop) : av A f ≤ av A g :=
  intervalIntegral.integral_mono_on_of_le_Ioo A.ab.le ((A.cw.mul hf).intervalIntegrable _ _) ((A.cw.mul hg).intervalIntegrable _ _) fun u hu => mul_le_mul_of_nonneg_left (h u hu) (A.pos u hu)
lemma av_sum (n) (F : ℕ → ℝ → ℝ) (h : ∀ i, Continuous (F i)) : av A (fun u => ∑ i ∈ range n, F i u) = ∑ i ∈ range n, av A (F i) := by
  simp only [av,mul_sum]; /-> ⊢ ∫ (u : ℝ) in A.a..A.b, ∑ i ∈ range n, A.w u * F i u = ∑ i ∈ range n, ∫ (u : ℝ) in A.a..A.b, A.w u * F i u -/ exact intervalIntegral.integral_finset_sum fun i _ => (A.cw.mul (h i)).intervalIntegrable _ _
macro "avs" l:(Lean.Parser.Tactic.location)? : tactic => `(tactic| simp (disch := with_unfolding_all first | fun_prop | (apply av_cont; fun_prop) | (apply Continuous.uncurry_left; assumption)) only [av_const,av_mul,av_mul',av_add,av_sub] $[$l]?)
lemma av_dev (f : ℝ → ℝ) (c : ℝ) (hf : Continuous f := by fun_prop) : av A (fun u => (f u-c)^2) = av A (fun u => f u^2)-2*av A f*c+c^2 := by
  simp only [sub_sq]; /-> ⊢ (av A fun u => f u ^ 2 - 2 * f u * c + c ^ 2) = (av A fun u => f u ^ 2) - 2 * av A f * c + c ^ 2 -/ avs
lemma av_jen (f : ℝ → ℝ) (hf : Continuous f := by fun_prop) : av A f^2 ≤ av A (fun u => f u^2) := by
  have := av_mono A fun u _ => sq_nonneg (f u-av A f)
  --> this : (av A fun u => 0) ≤ av A fun u => (f u - av A f) ^ 2
  rw [av_dev A f,av_const] at this; /-> this : 0 ≤ (av A fun u => f u ^ 2) - 2 * av A f * av A f + av A f ^ 2 -/ linarith
lemma av_swap (F : ℝ → ℝ → ℝ) (h : Continuous fun p : ℝ × ℝ => F p.1 p.2 := by fun_prop) : av A (fun u => av B fun v => F u v) = av B (fun v => av A fun u => F u v) := by
  simp only [av,intervalIntegral.integral_of_le A.ab.le,intervalIntegral.integral_of_le B.ab.le,← integral_Icc_eq_integral_Ioc,← integral_const_mul]
  --> ⊢ ∫ (u : ℝ) in Set.Icc A.a A.b, ∫ (a : ℝ) in Set.Icc B.a B.b, A.w u * (B.w a * F u a) ∂volume ∂volume = ∫ (u : ℝ) in Set.Icc B.a B.b, ∫ (a : ℝ) in Set.Icc A.a A.b, B.w u * (A.w a * F a u) ∂volume ∂volume
  rw [integral_integral_swap]
  --> ⊢ ∫ (y : ℝ) in Set.Icc B.a B.b, ∫ (x : ℝ) in Set.Icc A.a A.b, A.w x * (B.w y * F x y) ∂volume ∂volume = …
  · simp only [mul_left_comm]
  --> ⊢ Integrable (Function.uncurry fun u a => A.w u * (B.w a * F u a)) ((volume.restrict (Set.Icc A.a A.b)).prod (volume.restrict (Set.Icc B.a B.b)))
  rw [Measure.prod_restrict]
  --> ⊢ Integrable … ((volume.prod volume).restrict (Set.Icc A.a A.b ×ˢ Set.Icc B.a B.b))
  have := A.cw; have := B.cw
  --> this✝ : Continuous A.w;  this : Continuous B.w
  exact ContinuousOn.integrableOn_compact (isCompact_Icc.prod isCompact_Icc) (Continuous.continuousOn (by fun_prop))
end
structure Ax where
  X : ℝ → ℝ
  m : ℝ → ℝ
  s : ℝ
  cm : Continuous m
  d : ∀ u, HasDerivAt X (m u) u
  sq : ∀ u, m u^2 = s*(X u^2-1)
  s1 : s ≤ 1
@[fun_prop] lemma Ax.cX (Z : Ax) : Continuous Z.X := continuous_iff_continuousAt.2 fun u => (Z.d u).continuousAt
attribute [fun_prop] Ax.cm
structure Seg (Z : Ax) (A : Av) (x y : ℝ) : Prop where
  xa : Z.X A.a = x
  xb : Z.X A.b = y
  lt : x < y
  w : A.w = fun u => Z.m u/(y-x)
  mem : ∀ u ∈ Set.Ioo A.a A.b, 0 < Z.m u ∧ x < Z.X u ∧ Z.X u < y
  den : 0 < Numerics.kden Z.s x y
lemma ftc_le {a b : ℝ} {F f g : ℝ → ℝ} (ab : a ≤ b) (d : ∀ u, HasDerivAt F (f u) u) (cg : Continuous g) (h : ∀ u ∈ Set.Ioo a b, f u ≤ g u) : F b-F a ≤ ∫ u in a..b, g u :=
  intervalIntegral.sub_le_integral_of_hasDeriv_right_of_le ab (fun u _ => (d u).continuousAt.continuousWithinAt) (fun u _ => (d u).hasDerivWithinAt) cg.integrableOn_Icc h
section
open Numerics
variable {Z : Ax} {A : Av} {x y : ℝ} (S : Seg Z A x y)
include S
lemma Seg.eq (g : ℝ → ℝ) : ∫ u in A.a..A.b, Z.m u*g u = (y-x)*av A g := by
  have := sub_pos.2 S.lt
  --> this : 0 < y - x
  rw [av,S.w,← intervalIntegral.integral_const_mul]; congr; ext u; /-> u : ℝ  ⊢ Z.m u * g u = (y - x) * ((fun u => Z.m u / (y - x)) u * g u) -/ field_simp
lemma Seg.pow (n : ℕ) : av A (fun u => Z.X u^n) = (y^(n+1)-x^(n+1))/(n+1)/(y-x) := by
  rw [eq_div_iff (sub_pos.2 S.lt).ne',mul_comm,← S.eq,intervalIntegral.integral_eq_sub_of_hasDerivAt (f := fun u => Z.X u^(n+1)/(n+1)),S.xa,S.xb,sub_div]
  --> ⊢ ∀ x ∈ Set.uIcc A.a A.b, HasDerivAt (fun u => Z.X u ^ (n + 1) / (↑n + 1)) (Z.m x * Z.X x ^ n) x
  · intro u _; refine (((Z.d u).fun_pow (n+1)).div_const _).congr_deriv ?_; simp; /-> u : ℝ;  a✝ : u ∈ Set.uIcc A.a A.b  ⊢ (↑n + 1) * Z.X u ^ n * Z.m u / (↑n + 1) = Z.m u * Z.X u ^ n -/ field_simp
  --> ⊢ IntervalIntegrable (fun u => Z.m u * Z.X u ^ n) volume A.a A.b
  · exact Continuous.intervalIntegrable (by fun_prop) _ _
lemma Seg.mid : av A (fun u => Z.X u) = (x+y)/2 := by
  have := S.pow 1; simp only [pow_one] at this; rw [this]; have := sub_pos.2 S.lt; field_simp; /-> this✝ : (av A fun u => Z.X u) = (y ^ (1 + 1) - x ^ (1 + 1)) / (↑1 + 1) / (y - x);  this : 0 < y - x  ⊢ (y ^ (1 + 1) - x ^ (1 + 1)) * 2 = (↑1 + 1) * (y - x) * (x + y) -/ ring
lemma Seg.pa : 0 ≤ Z.s*(x^2-1) := by rw [← S.xa,← Z.sq]; /-> ⊢ 0 ≤ Z.m A.a ^ 2 -/ positivity
lemma Seg.pb : 0 ≤ Z.s*(y^2-1) := by rw [← S.xb,← Z.sq]; /-> ⊢ 0 ≤ Z.m A.b ^ 2 -/ positivity
lemma Seg.k0 : 0 < kap Z.s x y := div_pos (pow_pos (sub_pos.2 S.lt) _) S.den
lemma Seg.bub {u} (hu : u ∈ Set.Ioo A.a A.b) : (Z.X u-x)*(y-Z.X u) ≤ kap Z.s x y*Z.m u^2 := by
  rw [Z.sq,kap,div_mul_eq_mul_div,le_div_iff₀ S.den,kden]
  --> ⊢ (Z.X u - x) * (y - Z.X u) * (2 * (Z.s * (x * y - 1) + min (Z.s * (x ^ 2 - 1)) (Z.s * (y ^ 2 - 1)))) ≤ (y - x) ^ 2 * (Z.s * (Z.X u ^ 2 - 1))
  linear_combination (y-Z.X u)^2*min_le_left (Z.s*(x^2-1)) (Z.s*(y^2-1))+(x-Z.X u)^2*min_le_right (Z.s*(x^2-1)) (Z.s*(y^2-1))+(x+y-2*Z.X u)^2*le_min S.pa S.pb
lemma Seg.trace {f g : ℝ → ℝ} (d : ∀ u, HasDerivAt f (g u) u) (cg : Continuous g) :
    2/(y-x)^2*(Z.s*(x^2-1)*(f A.a-av A f)^2+Z.s*(y^2-1)*(f A.b-av A f)^2) ≤ (1+kap Z.s x y)*av A (fun u => g u^2) := by
  have cf : Continuous f := continuous_iff_continuousAt.2 fun u => (d u).continuousAt
  have H := sub_pos.2 S.lt
  --> H : 0 < y - x
  obtain ⟨p,hp⟩ : ∃ p, f A.a = av A f-p*(y-x)/2 := ⟨2*(av A f-f A.a)/(y-x),by field_simp; /-> ⊢ f A.a = av A f - (av A f - f A.a) -/ ring⟩
  obtain ⟨q,hq⟩ : ∃ p, f A.b = av A f+p*(y-x)/2 := ⟨2*(f A.b-av A f)/(y-x),by field_simp; /-> ⊢ f A.b = av A f + (f A.b - av A f) -/ ring⟩
  have pa := S.pa; have pb := S.pb
  --> pa : 0 ≤ Z.s * (x ^ 2 - 1);  pb : 0 ≤ Z.s * (y ^ 2 - 1)
  set P := Z.s*(x^2-1) with hP; set Q := Z.s*(y^2-1) with hQ
  --> ⊢ 2 / (y - x) ^ 2 * (P * (f A.a - av A f) ^ 2 + Q * (f A.b - av A f) ^ 2) ≤ …
  have := ftc_le A.ab.le (fun u => ((((Z.d u).const_sub y).const_mul (2*P*p)).fun_add (((Z.d u).sub_const x).const_mul (2*Q*q))).fun_mul (d u))
    (g := fun u => Z.m u*(2*(Q*q-P*p)*f u+P*p^2*(y-Z.X u)+Q*q^2*(Z.X u-x)+(y-x)*(1+kap Z.s x y)*g u^2)) (by fun_prop) (by
      --> ⊢ ∀ u ∈ Set.Ioo A.a A.b, (2 * P * p * -Z.m u + 2 * Q * q * Z.m u) * f u + (2 * P * p * (y - Z.X u) + 2 * Q * q * (Z.X u - x)) * g u ≤ Z.m u * (2 * (Q * q - P * p) * f u + P * p ^ 2 * (y - Z.X u) + Q * q ^ 2 * (Z.X u - x) + (y - x) * (1 + kap Z.s x y) * g u ^ 2)
      intro u hu
      --> u : ℝ;  hu : u ∈ Set.Ioo A.a A.b
      obtain ⟨m0,l,r⟩ := S.mem u hu
      --> m0 : 0 < Z.m u;  l : x < Z.X u;  r : Z.X u < y
      have l := sub_pos.2 l; have r := sub_pos.2 r
      --> l : 0 < Z.X u - x;  r : 0 < y - Z.X u
      have k : P*(y-Z.X u)+Q*(Z.X u-x) ≤ (y-x)*(1+kap Z.s x y)*Z.m u^2 := by
        rw [hP,hQ]; /-> ⊢ Z.s * (x ^ 2 - 1) * (y - Z.X u) + Z.s * (y ^ 2 - 1) * (Z.X u - x) ≤ (y - x) * (1 + kap Z.s x y) * Z.m u ^ 2 -/ linear_combination (y-x)*S.bub hu-(y-x)*Z.sq u+((y-x)*(Z.X u-x)*(y-Z.X u))*Z.s1
      obtain ⟨t,ht⟩ : ∃ t, g u = Z.m u*t := ⟨g u/Z.m u,by field_simp⟩
      simp only [ht]
      --> ⊢ … + … * (Z.m u * t) ≤ Z.m u * (… + (y - x) * (1 + kap Z.s x y) * (Z.m u * t) ^ 2)
      linear_combination (Z.m u*t^2)*k+(by positivity : 0 ≤ Z.m u*(P*(y-Z.X u)*(p-t)^2+Q*(Z.X u-x)*(q-t)^2)))
  --> this : (2 * P * p * (y - Z.X A.b) + 2 * Q * q * (Z.X A.b - x)) * f A.b - (2 * P * p * (y - Z.X A.a) + 2 * Q * q * (Z.X A.a - x)) * f A.a ≤ ∫ (u : ℝ) in A.a..A.b, Z.m u * (2 * (Q * q - P * p) * f u + P * p ^ 2 * (y - Z.X u) + Q * q ^ 2 * (Z.X u - x) + (y - x) * (1 + kap Z.s x y) * g u ^ 2)
  rw [S.eq] at this; avs at this
  --> this : … ≤ (y - x) * (2 * (Q * q - P * p) * av A f + P * p ^ 2 * (y - av A Z.X) + Q * q ^ 2 * (av A Z.X - x) + (y - x) * (1 + kap Z.s x y) * av A fun u => g u ^ 2)
  rw [S.mid,S.xa,S.xb] at this
  --> this : (2 * P * p * (y - y) + 2 * Q * q * (y - x)) * f A.b - (2 * P * p * (y - x) + 2 * Q * q * (x - x)) * f A.a ≤ (y - x) * (2 * (Q * q - P * p) * av A f + P * p ^ 2 * (y - (x + y) / 2) + Q * q ^ 2 * ((x + y) / 2 - x) + …)
  rw [hp,hq] at this ⊢
  --> this : … * (av A f + q * (y - x) / 2) - … * (av A f - p * (y - x) / 2) ≤ …
  --> ⊢ 2 / (y - x) ^ 2 * (P * (av A f - p * (y - x) / 2 - av A f) ^ 2 + Q * (av A f + q * (y - x) / 2 - av A f) ^ 2) ≤ …
  rw [div_mul_eq_mul_div,div_le_iff₀ (by positivity)]
  --> ⊢ 2 * … ≤ ((1 + kap Z.s x y) * av A fun u => g u ^ 2) * (y - x) ^ 2
  linear_combination this
lemma Seg.poin {f g : ℝ → ℝ} (d : ∀ u, HasDerivAt f (g u) u) (cg : Continuous g) :
    av A (fun u => f u^2)-av A f^2 ≤ kap Z.s x y*av A (fun u => g u^2) := by
  have cf : Continuous f := continuous_iff_continuousAt.2 fun u => (d u).continuousAt
  have H := sub_pos.2 S.lt
  --> H : 0 < y - x
  have k0 := S.k0
  --> k0 : 0 < kap Z.s x y
  obtain ⟨c,hc⟩ : ∃ c, av A f = c := ⟨_,rfl⟩
  obtain ⟨Y,dY,Ya,Yb⟩ : ∃ Y : ℝ → ℝ, (∀ u, HasDerivAt Y (Z.m u*(f u-c)) u) ∧ Y A.a=0 ∧ Y A.b=0 :=
    ⟨fun t => ∫ u in A.a..t, Z.m u*(f u-c),fun u => (Continuous.integral_hasStrictDerivAt (f := fun u => Z.m u*(f u-c)) (by fun_prop) _ _).hasDerivAt,by simp,by simp only [S.eq]; avs; /-> ⊢ (y - x) * (av A f - c) = 0 -/ simp [hc]⟩
  have cs {a b} (ab : a ≤ b) (ha : A.a ≤ a) (hb : b ≤ A.b) (l : 0 < Z.X b-Z.X a) : (Y b-Y a)^2 ≤ (Z.X b-Z.X a)*∫ u in a..b, Z.m u*(f u-c)^2 := by
    obtain ⟨t,ht⟩ : ∃ t, Y b = Y a+t*(Z.X b-Z.X a) := ⟨(Y b-Y a)/(Z.X b-Z.X a),by field_simp; /-> ⊢ Y b = Y a + (Y b - Y a) -/ ring⟩
    have := ftc_le ab (fun u => ((dY u).const_mul (2*t)).fun_sub ((Z.d u).const_mul (t^2))) (g := fun u => Z.m u*(f u-c)^2) (by fun_prop) fun u hu => by
      --> u : ℝ;  hu : u ∈ Set.Ioo a b  ⊢ 2 * t * (Z.m u * (f u - c)) - t ^ 2 * Z.m u ≤ Z.m u * (f u - c) ^ 2
      linear_combination (f u-c-t)^2*(S.mem u ⟨ha.trans_lt hu.1,hu.2.trans_le hb⟩).1.le
    --> this : 2 * t * Y b - t ^ 2 * Z.X b - (2 * t * Y a - t ^ 2 * Z.X a) ≤ ∫ (u : ℝ) in a..b, Z.m u * (f u - c) ^ 2
    simp only [ht] at this ⊢; /-> this : 2 * t * (Y a + t * (Z.X b - Z.X a)) - t ^ 2 * Z.X b - (2 * t * Y a - t ^ 2 * Z.X a) ≤ …  ⊢ (Y a + t * (Z.X b - Z.X a) - Y a) ^ 2 ≤ (Z.X b - Z.X a) * ∫ (u : ℝ) in a..b, Z.m u * (f u - c) ^ 2 -/ linear_combination (Z.X b-Z.X a)*this
  obtain ⟨V,hV⟩ : ∃ V, av A (fun u => (f u-c)^2) = V := ⟨_,rfl⟩
  have V0 : 0 ≤ V := hV ▸ (sq_nonneg _).trans (av_jen A fun u => f u-c)
  have := ftc_le A.ab.le (fun u => ((dY u).fun_mul ((d u).sub_const c)).const_mul (-2)) (g := fun u => Z.m u*(V+kap Z.s x y*g u^2-2*(f u-c)^2)) (by fun_prop) (by
    --> ⊢ ∀ u ∈ Set.Ioo A.a A.b, -2 * (Z.m u * (f u - c) * (f u - c) + Y u * g u) ≤ Z.m u * (V + kap Z.s x y * g u ^ 2 - 2 * (f u - c) ^ 2)
    intro u hu
    --> u : ℝ;  hu : u ∈ Set.Ioo A.a A.b
    obtain ⟨m0,l,r⟩ := S.mem u hu
    --> m0 : 0 < Z.m u;  l : x < Z.X u;  r : Z.X u < y
    have l := sub_pos.2 l; have r := sub_pos.2 r
    --> l : 0 < Z.X u - x;  r : 0 < y - Z.X u
    have a := cs hu.1.le le_rfl hu.2.le (by rwa [S.xa])
    --> a : (Y u - Y A.a) ^ 2 ≤ (Z.X u - Z.X A.a) * ∫ (u : ℝ) in A.a..u, Z.m u * (f u - c) ^ 2
    have b := cs hu.2.le hu.1.le le_rfl (by rwa [S.xb])
    --> b : (Y A.b - Y u) ^ 2 ≤ (Z.X A.b - Z.X u) * ∫ (u : ℝ) in u..A.b, Z.m u * (f u - c) ^ 2
    have C : Continuous fun u => Z.m u*(f u-c)^2 := by fun_prop
    have e := intervalIntegral.integral_add_adjacent_intervals (μ := volume) (C.intervalIntegrable A.a u) (C.intervalIntegrable u A.b)
    --> e : (∫ (x : ℝ) in A.a..u, Z.m x * (f x - c) ^ 2) + ∫ (x : ℝ) in u..A.b, Z.m x * (f x - c) ^ 2 = ∫ (x : ℝ) in A.a..A.b, Z.m x * (f x - c) ^ 2
    rw [S.eq,hV] at e; rw [Ya,S.xa] at a; rw [Yb,S.xb] at b
    --> a : (Y u - 0) ^ 2 ≤ (Z.X u - x) * ∫ (u : ℝ) in A.a..u, Z.m u * (f u - c) ^ 2
    --> b : (0 - Y u) ^ 2 ≤ (y - Z.X u) * ∫ (u : ℝ) in u..A.b, Z.m u * (f u - c) ^ 2
    --> e : (∫ (x : ℝ) in A.a..u, Z.m x * (f x - c) ^ 2) + ∫ (x : ℝ) in u..A.b, Z.m x * (f x - c) ^ 2 = (y - x) * V
    have k : Y u^2 ≤ V*kap Z.s x y*Z.m u^2 := le_of_mul_le_mul_left (by linear_combination (y-Z.X u)*a+(Z.X u-x)*b+(y-Z.X u)*(Z.X u-x)*e+((y-x)*V)*S.bub hu) H
    refine le_of_mul_le_mul_left ?_ (mul_pos k0 m0)
    --> ⊢ kap Z.s x y * Z.m u * (-2 * …) ≤ kap Z.s x y * Z.m u * (Z.m u * …)
    linear_combination k+sq_nonneg (Y u+kap Z.s x y*Z.m u*g u))
  --> this : -2 * (Y A.b * (f A.b - c)) - -2 * (Y A.a * (f A.a - c)) ≤ ∫ (u : ℝ) in A.a..A.b, Z.m u * (V + kap Z.s x y * g u ^ 2 - 2 * (f u - c) ^ 2)
  rw [S.eq] at this; avs at this
  --> this : … ≤ (y - x) * ((V + kap Z.s x y * av A fun u => g u ^ 2) - 2 * av A fun u => (f u - c) ^ 2)
  rw [Ya,Yb,hV] at this; rw [av_dev A f,hc] at hV; rw [hc]
  --> hV : (av A fun u => f u ^ 2) - 2 * c * c + c ^ 2 = V
  --> this : -2 * (0 * (f A.b - c)) - -2 * (0 * (f A.a - c)) ≤ (y - x) * (… - 2 * V)
  --> ⊢ (av A fun u => f u ^ 2) - c ^ 2 ≤ kap Z.s x y * av A fun u => g u ^ 2
  refine le_of_mul_le_mul_left ?_ H
  --> ⊢ (y - x) * ((av A fun u => f u ^ 2) - c ^ 2) ≤ (y - x) * (kap Z.s x y * av A fun u => g u ^ 2)
  linear_combination this+(y-x)*hV
lemma Seg.two (B : Av) (F G : ℝ → ℝ → ℝ) (cF : Continuous ↿F) (cG : Continuous ↿G) (d : ∀ u v, HasDerivAt (F · v) (G u v) u) {p C : ℝ} (hC : 0 ≤ C) (hp : 0 ≤ pe p C Z.s x y) (c : ℝ) (hc : (av B fun v => av A fun u => F u v) = c) :
    pe p C Z.s x y*(Z.s*(x^2-1)*(av B (fun v => F A.a v)-c)^2+Z.s*(y^2-1)*(av B (fun v => F A.b v)-c)^2)
    +C*((av B fun v => av A fun u => F u v^2)-av B fun v => (av A fun u => F u v)^2) ≤ p*av B fun v => av A fun u => G u v^2 := by
  have a := av_mono B fun v _ => S.trace (d · v) (by fun_prop)
  --> a : (av B fun v => 2 / (y - x) ^ 2 * (Z.s * (x ^ 2 - 1) * (F A.a v - av A fun x => F x v) ^ 2 + Z.s * (y ^ 2 - 1) * (F A.b v - av A fun x => F x v) ^ 2)) ≤ av B fun v => (1 + kap Z.s x y) * av A fun u => G u v ^ 2
  have b := av_mono B fun v _ => S.poin (d · v) (by fun_prop)
  --> b : (av B fun v => (av A fun u => F u v ^ 2) - (av A fun x => F x v) ^ 2) ≤ av B fun v => kap Z.s x y * av A fun u => G u v ^ 2
  have j1 := av_jen B fun v => F A.a v-av A fun u => F u v
  --> j1 : (av B fun v => F A.a v - av A fun u => F u v) ^ 2 ≤ av B fun u => (F A.a u - av A fun u_1 => F u_1 u) ^ 2
  have j2 := av_jen B fun v => F A.b v-av A fun u => F u v
  --> j2 : (av B fun v => F A.b v - av A fun u => F u v) ^ 2 ≤ av B fun u => (F A.b u - av A fun u_1 => F u_1 u) ^ 2
  avs at a b j1 j2
  --> a : 2 / (y - x) ^ 2 * ((Z.s * (x ^ 2 - 1) * av B fun u => (F A.a u - av A fun x => F x u) ^ 2) + Z.s * (y ^ 2 - 1) * av B fun u => (F A.b u - av A fun x => F x u) ^ 2) ≤ (1 + kap Z.s x y) * av B fun u => av A fun u_1 => G u_1 u ^ 2
  --> b : ((av B fun u => av A fun u_1 => F u_1 u ^ 2) - av B fun u => (av A fun x => F x u) ^ 2) ≤ kap Z.s x y * av B fun u => av A fun u_1 => G u_1 u ^ 2
  --> j1 : (av B (F A.a) - av B fun u => av A fun u_1 => F u_1 u) ^ 2 ≤ …
  --> j2 : (av B (F A.b) - av B fun u => av A fun u_1 => F u_1 u) ^ 2 ≤ …
  rw [hc] at j1 j2
  --> j1 : (av B (F A.a) - c) ^ 2 ≤ av B fun u => (F A.a u - av A fun u_1 => F u_1 u) ^ 2
  --> j2 : (av B (F A.b) - c) ^ 2 ≤ av B fun u => (F A.b u - av A fun u_1 => F u_1 u) ^ 2
  have H := sub_pos.2 S.lt; have k := S.k0; have pa := S.pa; have pb := S.pb
  --> H : 0 < y - x;  k : 0 < kap Z.s x y;  pa : 0 ≤ Z.s * (x ^ 2 - 1);  pb : 0 ≤ Z.s * (y ^ 2 - 1)
  have e : p = pe p C Z.s x y*(y-x)^2/2*(1+kap Z.s x y)+kap Z.s x y*C := by unfold pe; field_simp; /-> ⊢ p = p - kap Z.s x y * C + kap Z.s x y * C -/ ring
  generalize pe p C Z.s x y = q at *
  --> q : ℝ;  hp : 0 ≤ q;  e : p = q * (y - x) ^ 2 / 2 * (1 + kap Z.s x y) + kap Z.s x y * C
  --> ⊢ q * (Z.s * (x ^ 2 - 1) * ((av B fun v => F A.a v) - c) ^ 2 + Z.s * (y ^ 2 - 1) * ((av B fun v => F A.b v) - c) ^ 2) + C * ((av B fun v => av A fun u => F u v ^ 2) - av B fun v => (av A fun u => F u v) ^ 2) ≤ p * av B fun v => av A fun u => G u v ^ 2
  rw [div_mul_eq_mul_div,div_le_iff₀ (by positivity)] at a
  --> a : 2 * … ≤ ((1 + kap Z.s x y) * …) * (y - x) ^ 2
  rw [e]
  --> ⊢ … ≤ (q * (y - x) ^ 2 / 2 * (1 + kap Z.s x y) + kap Z.s x y * C) * …
  generalize Z.s*(x^2-1) = P at *; generalize Z.s*(y^2-1) = Q at *
  --> P : ℝ;  pa : 0 ≤ P;  Q : ℝ;  pb : 0 ≤ Q;  a : 2 * ((P * …) + Q * …) ≤ …
  --> ⊢ q * (P * ((av B fun v => F A.a v) - c) ^ 2 + Q * ((av B fun v => F A.b v) - c) ^ 2) + … ≤ …
  linear_combination q/2*a+C*b+(q*P)*j1+(q*Q)*j2
def nrmd (x y t : ℝ) := (t-(x+y)/2)*(2/(y-x))
omit S in
@[fun_prop] lemma nrmd_c (x y : ℝ) : Continuous (nrmd x y) := by unfold nrmd; /-> ⊢ Continuous fun t => (t - (x + y) / 2) * (2 / (y - x)) -/ fun_prop
lemma Seg.nr {u} (hu : u ∈ Set.Ioo A.a A.b) : |nrmd x y (Z.X u)| ≤ 1 := by
  obtain ⟨_,l,r⟩ := S.mem u hu; have H := sub_pos.2 S.lt
  --> left✝ : 0 < Z.m u;  l : x < Z.X u;  r : Z.X u < y;  H : 0 < y - x
  rw [nrmd,← mul_div_assoc,abs_le,le_div_iff₀ H,div_le_iff₀ H]; /-> ⊢ -1 * (y - x) ≤ (Z.X u - (x + y) / 2) * 2 ∧ (Z.X u - (x + y) / 2) * 2 ≤ 1 * (y - x) -/ constructor <;> linarith
lemma Seg.cell {Z' B x' y'} (T : Seg Z' B x' y') (F G K : ℝ → ℝ → ℝ) (cF : Continuous ↿F) (cG : Continuous ↿G) (cK : Continuous ↿K)
    (d : ∀ u v, HasDerivAt (F · v) (G u v) u) (d' : ∀ u v, HasDerivAt (F u ·) (K u v) v) {p C W L l1 l2 : ℝ} (hC : 0 ≤ C) (hW : 51*L-W ≤ C) (hL : |l1|+|l2| ≤ L)
    (hp : 0 ≤ pe p C Z.s x y) (hq : 0 ≤ pe p C Z'.s x' y') (c : ℝ) (hc : (av B fun v => av A fun u => F u v) = c) :
    (W-L/50)*c^2+pe p C Z.s x y*(Z.s*(x^2-1)*(av B (fun v => F A.a v)-c)^2+Z.s*(y^2-1)*(av B (fun v => F A.b v)-c)^2)
    +pe p C Z'.s x' y'*(Z'.s*(x'^2-1)*(av A (fun u => F u B.a)-c)^2+Z'.s*(y'^2-1)*(av A (fun u => F u B.b)-c)^2)
    ≤ av B fun v => av A fun u => p*G u v^2+p*K u v^2+W*F u v^2+(l1*nrmd x y (Z.X u)+l2*nrmd x' y' (Z'.X v))*F u v^2 := by
  have hc' := (av_swap A B F).trans hc
  --> hc' : (av A fun u => av B fun v => F u v) = c
  have a := S.two B F G cF cG d hC hp c hc
  --> a : pe p C Z.s x y * (Z.s * (x ^ 2 - 1) * ((av B fun v => F A.a v) - c) ^ 2 + Z.s * (y ^ 2 - 1) * ((av B fun v => F A.b v) - c) ^ 2) + C * ((av B fun v => av A fun u => F u v ^ 2) - av B fun v => (av A fun u => F u v) ^ 2) ≤ p * av B fun v => av A fun u => G u v ^ 2
  have b := T.two A (fun v u => F u v) (fun v u => K u v) (by fun_prop) (by fun_prop) (fun v u => d' u v) hC hq c hc'
  --> b : pe p C Z'.s x' y' * (Z'.s * (x' ^ 2 - 1) * ((av A fun v => F v B.a) - c) ^ 2 + Z'.s * (y' ^ 2 - 1) * ((av A fun v => F v B.b) - c) ^ 2) + C * ((av A fun v => av B fun u => F v u ^ 2) - av A fun v => (av B fun u => F v u) ^ 2) ≤ p * av A fun v => av B fun u => K v u ^ 2
  rw [av_swap A B (fun u v => F u v^2),av_swap A B (fun u v => K u v^2)] at b
  --> b : … + C * ((av B fun v => av A fun u => F u v ^ 2) - …) ≤ p * av B fun v => av A fun u => K u v ^ 2
  have j := av_mono A fun u _ => av_jen B fun v => F u v-av A fun u => F u v
  --> j : (av A fun u => (av B fun v => F u v - av A fun u => F u v) ^ 2) ≤ av A fun u => av B fun u_1 => (F u u_1 - av A fun u => F u u_1) ^ 2
  rw [av_swap A B (fun u v => (F u v-av A fun u => F u v)^2)] at j
  --> j : … ≤ av B fun v => av A fun u => (F u v - av A fun u => F u v) ^ 2
  avs at j; simp only [sub_sq] at j; avs at j
  --> j : ((av A fun u => av B (F u) ^ 2) - (2 * av A fun u => av B (F u)) * av B fun u => av A fun u_1 => F u_1 u) + (av B fun u => av A fun u_1 => F u_1 u) ^ 2 ≤ ((av B fun u => av A fun u_1 => F u_1 u ^ 2) - av B fun u => (2 * av A fun u_1 => F u_1 u) * av A fun u_1 => F u_1 u) + av B fun u => (av A fun u_1 => F u_1 u) ^ 2
  simp only [mul_assoc,← sq] at j; avs at j
  --> j : (av A fun u => av B (F u) ^ 2) - 2 * ((av A fun u => av B (F u)) * …) + … ≤ (… - 2 * …) + av B fun u => (av A fun u_1 => F u_1 u) ^ 2
  simp only [hc,hc'] at j
  --> j : (av A fun u => av B (F u) ^ 2) - 2 * (c * c) + c ^ 2 ≤ …
  obtain ⟨l,hl⟩ : ∃ l : ℝ → ℝ → ℝ, l = fun u v => l1*nrmd x y (Z.X u)+l2*nrmd x' y' (Z'.X v) := ⟨_,rfl⟩
  have cl : Continuous ↿l := by rw [hl]; unfold nrmd; /-> ⊢ Continuous ↿fun u v => l1 * ((Z.X u - (x + y) / 2) * (2 / (y - x))) + l2 * ((Z'.X v - (x' + y') / 2) * (2 / (y' - x'))) -/ fun_prop
  have l0 : (av B fun v => av A fun u => l u v) = 0 := by rw [hl]; unfold nrmd; avs; rw [S.mid,T.mid]; /-> ⊢ l1 * (((x + y) / 2 - (x + y) / 2) * (2 / (y - x))) + l2 * (((x' + y') / 2 - (x' + y') / 2) * (2 / (y' - x'))) = 0 -/ simp
  have k (v) (hv : v ∈ Set.Ioo B.a B.b) (u) (hu : u ∈ Set.Ioo A.a A.b) : c^2*l u v-L/50*c^2-51*L*(F u v^2-2*c*F u v+c^2) ≤ l u v*F u v^2 := by
    have : |l u v| ≤ L := by simp only [hl]; grw [abs_add_le,abs_mul,abs_mul,S.nr hu,T.nr hv]; /-> ⊢ |l1| * 1 + |l2| * 1 ≤ L -/ simpa
    obtain ⟨h1,h2⟩ := abs_le.1 this
    --> h1 : -L ≤ l u v;  h2 : l u v ≤ L
    linear_combination ((c+50*(F u v-c))^2/100+(F u v-c)^2)*h1+((c-50*(F u v-c))^2/100)*h2
  have k := av_mono B fun v hv => av_mono A (k v hv)
  --> k : (av B fun v => av A fun u => …) ≤ av B fun v => av A fun u => l u v * F u v ^ 2
  avs at k ⊢
  --> k : (c ^ 2 * av B fun u => av A fun u_1 => l u_1 u) - L / 50 * c ^ 2 - 51 * L * (((av B fun u => av A fun u_1 => F u_1 u ^ 2) - 2 * c * av B fun u => av A fun u_1 => F u_1 u) + c ^ 2) ≤ …
  --> ⊢ … ≤ (((p * av B fun u => av A fun u_1 => G u_1 u ^ 2) + p * av B fun u => av A fun u_1 => K u_1 u ^ 2) + W * av B fun u => av A fun u_1 => F u_1 u ^ 2) + av B fun u => av A fun u_1 => (l1 * nrmd x y (Z.X u_1) + l2 * nrmd x' y' (Z'.X u)) * F u_1 u ^ 2
  rw [l0,hc,hl] at k
  --> k : c ^ 2 * 0 - L / 50 * c ^ 2 - 51 * L * (… - 2 * c * c + c ^ 2) ≤ av B fun v => av A fun u => (fun u v => l1 * nrmd x y (Z.X u) + l2 * nrmd x' y' (Z'.X v)) u v * F u v ^ 2
  have v := (av_jen B fun v => av A fun u => F u v).trans (av_mono B fun v _ => av_jen A fun u => F u v)
  --> v : (av B fun v => av A fun u => F u v) ^ 2 ≤ av B fun v => av A fun u => F u v ^ 2
  rw [hc] at v
  --> v : c ^ 2 ≤ av B fun v => av A fun u => F u v ^ 2
  linear_combination a+b+k+C*j+mul_nonneg (sub_nonneg.2 v) (sub_nonneg.2 hW)
end
def circ : Av := ⟨-π,π,fun _ => 1/(2*π),by linarith [pi_pos],continuous_const,fun _ _ => by positivity,by simp; field_simp; /-> ⊢ 1 + 1 = 2 -/ ring⟩
lemma wirt {f g : ℝ → ℝ} (d : ∀ u, HasDerivAt f (g u) u) (cg : Continuous g) (p : f π = f (-π)) : av circ (fun u => f u^2)-av circ f^2 ≤ av circ fun u => g u^2 := by
  have cf : Continuous f := continuous_iff_continuousAt.2 fun u => (d u).continuousAt
  have ab : -π < π := circ.ab
  have P {f : ℝ → ℝ} (c : Continuous f) : HasSum (fun n => ‖fourierCoeffOn ab (fun u => (f u:ℂ)) n‖^2) (av circ fun u => f u^2) := by
    have := hasSum_sq_fourierCoeffOn ab (f := fun u => (f u:ℂ)) ((memLp_two_iff_integrable_sq_norm (Continuous.aestronglyMeasurable (by fun_prop))).2 (Continuous.integrableOn_Ioc (by fun_prop)))
    --> this : HasSum (fun i => ‖fourierCoeffOn ab (fun u => ↑(f u)) i‖ ^ 2) ((π - -π)⁻¹ • ∫ (x : ℝ) in -π..π, ‖↑(f x)‖ ^ 2)
    simpa [av,circ,two_mul] using this
  refine hasSum_le (fun n => ?_) ((P cf).sub (hasSum_ite_eq (0:ℤ) (av circ f^2))) (P cg)
  --> n : ℤ
  --> ⊢ (‖fourierCoeffOn ab (fun u => ↑(f u)) n‖ ^ 2 - if n = 0 then av circ f ^ 2 else 0) ≤ ‖fourierCoeffOn ab (fun u => ↑(g u)) n‖ ^ 2
  by_cases h : n=0
  --> h : n = 0
  · have : fourierCoeffOn ab (fun u => (f u:ℂ)) 0 = (av circ f:ℝ) := by
      rw [fourierCoeffOn_eq_integral]; /-> ⊢ (1 / (π - -π)) • ∫ (x : ℝ) in -π..π, (fourier (-0)) ↑x • ↑(f x) = ↑(av circ f) -/ simp [av,circ,two_mul,intervalIntegral.integral_ofReal]
    simp [h,this]
  --> h : ¬n = 0
  rw [if_neg h,sub_zero]; gcongr
  --> ⊢ ‖fourierCoeffOn ab (fun u => ↑(f u)) n‖ ≤ ‖fourierCoeffOn ab (fun u => ↑(g u)) n‖
  have n0 : (n:ℂ) ≠ 0 := by exact_mod_cast h
  have : fourierCoeffOn ab (fun u => (g u:ℂ)) n = Complex.I*n*fourierCoeffOn ab (fun u => (f u:ℂ)) n := by
    rw [fourierCoeffOn_of_hasDerivAt ab h (fun u _ => (d u).ofReal_comp) (Continuous.intervalIntegrable (by fun_prop) _ _),p]
    --> ⊢ … = Complex.I * ↑n * (1 / (-2 * ↑π * Complex.I * ↑n) * ((fourier (-n)) ↑(-π) * (↑(f (-π)) - ↑(f (-π))) - (↑π - ↑(-π)) * fourierCoeffOn ab (fun u => ↑(g u)) n))
    simp only [sub_self,mul_zero]; push_cast; field_simp; /-> ⊢ fourierCoeffOn ab (fun u => ↑(g u)) n * 2 * ↑π = -(0 - fourierCoeffOn ab (fun u => ↑(g u)) n * ↑π * (1 - -1)) -/ ring
  rw [this]; simp only [norm_mul,Complex.norm_I,one_mul]
  --> ⊢ ‖fourierCoeffOn ab (fun u => ↑(f u)) n‖ ≤ ‖↑n‖ * ‖fourierCoeffOn ab (fun u => ↑(f u)) n‖
  exact le_mul_of_one_le_left (norm_nonneg _) (by rw [Complex.norm_intCast]; /-> ⊢ 1 ≤ |↑n| -/ exact_mod_cast Int.one_le_abs h)
lemma wirt2 (A B : Av) (F G : ℝ → ℝ → ℝ → ℝ) (cF : Continuous ↿F) (cG : Continuous ↿G) (d : ∀ u v t, HasDerivAt (F u v ·) (G u v t) t) (p : ∀ u v, F u v π = F u v (-π)) :
    (av circ fun t => ((av B fun v => av A fun u => F u v t)-av circ fun t => av B fun v => av A fun u => F u v t)^2) ≤ av circ fun t => av B fun v => av A fun u => G u v t^2 := by
  have sw (H : ℝ → ℝ → ℝ → ℝ) (c : Continuous ↿H) : (av circ fun t => av B fun v => av A fun u => H u v t) = av B fun v => av A fun u => av circ fun t => H u v t := by
    rw [av_swap circ B _ (by fun_prop)]; congr; ext v; /-> v : ℝ  ⊢ (av circ fun u => av A fun u_1 => H u_1 v u) = av A fun u => av circ fun t => H u v t -/ exact av_swap _ _ _ (by fun_prop)
  obtain ⟨M,hM⟩ : ∃ M : ℝ → ℝ → ℝ, M = fun u v => av circ fun t => F u v t := ⟨_,rfl⟩
  have cM : Continuous ↿M := by rw [hM]; /-> ⊢ Continuous ↿fun u v => av circ fun t => F u v t -/ fun_prop
  trans av circ fun t => av B fun v => av A fun u => (F u v t-M u v)^2
  --> ⊢ … ≤ av circ fun t => av B fun v => av A fun u => (F u v t - M u v) ^ 2
  · refine av_mono circ fun t _ => ?_
    --> t : ℝ;  x✝ : t ∈ Set.Ioo circ.a circ.b
    --> ⊢ ((av B fun v => av A fun u => F u v t) - av circ fun t => av B fun v => av A fun u => F u v t) ^ 2 ≤ av B fun v => av A fun u => (F u v t - M u v) ^ 2
    have := (av_jen B fun v => av A fun u => F u v t-M u v).trans (av_mono B fun v _ => av_jen A fun u => F u v t-M u v)
    --> this : (av B fun v => av A fun u => F u v t - M u v) ^ 2 ≤ av B fun v => av A fun u => (F u v t - M u v) ^ 2
    avs at this; rw [sw F cF]; subst hM; exact this
  --> ⊢ (av circ fun t => av B fun v => av A fun u => (F u v t - M u v) ^ 2) ≤ …
  rw [sw _ (by fun_prop),sw _ (by fun_prop)]
  --> ⊢ (av B fun v => av A fun u => av circ fun t => (F u v t - M u v) ^ 2) ≤ av B fun v => av A fun u => av circ fun t => G u v t ^ 2
  refine av_mono B fun v _ => av_mono A fun u _ => ?_
  --> v : ℝ;  x✝¹ : v ∈ Set.Ioo B.a B.b;  u : ℝ;  x✝ : u ∈ Set.Ioo A.a A.b
  --> ⊢ (av circ fun t => (F u v t - M u v) ^ 2) ≤ av circ fun t => G u v t ^ 2
  rw [av_dev circ _ _,hM]; /-> ⊢ (av circ fun u_1 => F u v u_1 ^ 2) - 2 * av circ (F u v) * (fun u v => av circ fun t => F u v t) u v + (fun u v => av circ fun t => F u v t) u v ^ 2 ≤ av circ fun t => G u v t ^ 2 -/ linear_combination wirt (d u v) (by fun_prop) (p u v)
end
noncomputable section
open MeasureTheory Finset Real
set_option maxHeartbeats 1000000
abbrev Cfg (n : ℕ) := Fin n → Space
def ek (k : Fin 3) : Space := EuclideanSpace.single k 1
section
variable {E : Type} [NormedAddCommGroup E] [NormedSpace ℝ E] [FiniteDimensional ℝ E] {f g W W' : E → ℝ}
def Test (f : E → ℝ) := ContDiff ℝ (⊤:ℕ∞) f ∧ HasCompactSupport f
lemma cs_iff : HasCompactSupport f ↔ ∃ R, 0 ≤ R ∧ ∀ x, f x ≠ 0 → ‖x‖ ≤ R := by
  constructor
  --> ⊢ HasCompactSupport f → ∃ R, 0 ≤ R ∧ ∀ (x : E), f x ≠ 0 → ‖x‖ ≤ R
  · intro h; obtain ⟨R,h0,h⟩ := h.isBounded.exists_pos_norm_le; /-> h✝ : HasCompactSupport f;  R : ℝ;  h0 : R > 0;  h : ∀ x ∈ tsupport f, ‖x‖ ≤ R -/ exact ⟨R,h0.le,fun x k => h x (subset_tsupport _ k)⟩
  --> ⊢ (∃ R, 0 ≤ R ∧ ∀ (x : E), f x ≠ 0 → ‖x‖ ≤ R) → HasCompactSupport f
  · rintro ⟨R,_,h⟩; /-> R : ℝ;  left✝ : 0 ≤ R;  h : ∀ (x : E), f x ≠ 0 → ‖x‖ ≤ R -/ exact .intro (isCompact_closedBall 0 R) fun x k => by_contra fun l => k (by simpa using h x l)
lemma line_d (h : ContDiff ℝ (⊤:ℕ∞) f) (x v : E) : HasDerivAt (fun t : ℝ => f (x+t•v)) (fderiv ℝ f x v) 0 :=
  (h.differentiable (by simp) x).hasFDerivAt.hasLineDerivAt v
def CC (f : E → ℝ) := Continuous f ∧ HasCompactSupport f
lemma Test.cc (h : Test f) : CC f := ⟨h.1.continuous,h.2⟩
lemma Test.d (h : Test f) (v) : CC fun x => fderiv ℝ f x v := ⟨(h.1.continuous_fderiv (by simp)).clm_apply continuous_const,h.2.fderiv_apply ℝ v⟩
lemma CC.mul (h : CC f) (c : Continuous g) : CC fun x => g x*f x := ⟨c.mul h.1,h.2.mul_left⟩
lemma CC.sq (h : CC f) : CC fun x => f x^2 := by simpa only [pow_two] using h.mul h.1
variable [MeasureSpace E] [BorelSpace E] [IsFiniteMeasureOnCompacts (volume : Measure E)]
lemma CC.int (h : CC f) : Integrable f := h.1.integrable_of_hasCompactSupport h.2
def Good (W : E → ℝ) := ∀ f, CC f → Integrable fun x => W x*f x
lemma good_c (h : Continuous W) : Good W := fun _ k => (k.mul h).int
lemma Good.add (h : Good W) (k : Good W') : Good fun x => W x+W' x := fun f c => by simp only [add_mul]; /-> ⊢ Integrable (fun x => W x * f x + W' x * f x) volume -/ exact (h f c).add (k f c)
lemma Good.mul (h : Good W) (k : Continuous g) : Good fun x => g x*W x := fun f c => by convert h _ (c.mul k) using 2; /-> x✝ : E  ⊢ (fun x => g x * W x) x✝ * f x✝ = W x✝ * (g x✝ * f x✝) -/ ring
lemma good_sum {n} {W : Fin n → E → ℝ} (h : ∀ i, Good (W i)) : Good fun x => ∑ i, W i x := fun f c => by
  --> ⊢ Integrable (fun x => (fun x => ∑ i, W i x) x * f x) volume
  simp only [sum_mul]; /-> ⊢ Integrable (fun x => ∑ i, W i x * f x) volume -/ exact integrable_finset_sum _ fun i _ => h i f c
def BC (f : E → ℝ) := Measurable f ∧ HasCompactSupport f ∧ ∃ C, ∀ x, ‖f x‖ ≤ C
lemma BC.lp (h : BC f) (p) : MemLp f p := h.2.2.elim fun C c => h.2.1.memLp_of_bound h.1.aestronglyMeasurable C (.of_forall c)
lemma BC.int (h : BC f) : Integrable f := memLp_one_iff_integrable.1 (h.lp 1)
lemma BC.mi (h : BC f) (k : BC g) : Integrable fun x => f x*g x := (h.lp 2).integrable_mul (k.lp 2)
lemma CC.bc (h : CC f) : BC f := ⟨h.1.measurable,h.2,h.1.bounded_above_of_compact_support h.2⟩
end
lemma sing_int {X : Type} [MeasureSpace X] [SigmaFinite (volume : Measure X)] {F : Space × X → ℝ} {g : X → ℝ} {c : X → Space} (hF : Integrable F) (hg : Integrable g) (hc : Measurable c) (h : ∀ y x, ‖F (y,x)‖ ≤ g x) : Integrable fun p : Space × X => 1/‖p.1-c p.2‖*F p := by
  let w : Space → ℝ := (Metric.ball 0 1).indicator fun y => 1/‖y‖
  have wm : Measurable w := Measurable.indicator (by fun_prop) measurableSet_ball
  have wi : Integrable w := (integrable_indicator_iff measurableSet_ball).2 <|
    integrableOn_ball_of_norm_le_rpow (C := 1) (α := 1) (by simp) (by simp) (.of_forall fun x => by simp [rpow_neg_one]) (Measurable.aestronglyMeasurable (by fun_prop))
  have : Integrable fun p : Space × X => w (p.1-c p.2)*g p.2 := by
    refine (integrable_prod_iff' ((Measurable.aestronglyMeasurable (by fun_prop : Measurable fun p : Space × X => w (p.1-c p.2))).mul hg.1.comp_snd)).2 ⟨.of_forall fun x => (wi.comp_sub_right (c x)).mul_const (g x),?_⟩
    --> ⊢ Integrable (fun y => ∫ (x : Space), ‖((fun p => w (p.1 - c p.2)) * fun z => g z.2) (x, y)‖ ∂volume) volume
    simp only [Pi.mul_apply,norm_mul,integral_mul_const,integral_sub_right_eq_self (fun y => ‖w y‖)]
    --> ⊢ Integrable (fun y => (∫ (x : Space), ‖w x‖ ∂volume) * ‖g y‖) volume
    exact hg.norm.const_mul _
  refine (this.add hF.norm).mono' ((Measurable.aestronglyMeasurable (by fun_prop)).mul hF.1) (.of_forall fun p => ?_)
  --> p : Space × X  ⊢ ‖1 / ‖p.1 - c p.2‖ * F p‖ ≤ ((fun p => w (p.1 - c p.2) * g p.2) + fun a => ‖F a‖) p
  simp only [Pi.add_apply,norm_mul,norm_div,norm_one,norm_norm,w,Set.indicator,mem_ball_zero_iff]
  --> ⊢ 1 / ‖p.1 - c p.2‖ * ‖F p‖ ≤ (if ‖p.1 - c p.2‖ < 1 then 1 / ‖p.1 - c p.2‖ else 0) * g p.2 + ‖F p‖
  split_ifs with k
  --> k : ‖p.1 - c p.2‖ < 1  ⊢ 1 / ‖p.1 - c p.2‖ * ‖F p‖ ≤ 1 / ‖p.1 - c p.2‖ * g p.2 + ‖F p‖
  · exact le_add_of_le_of_nonneg (by gcongr; exact h _ _) (norm_nonneg _)
  --> k : ¬‖p.1 - c p.2‖ < 1  ⊢ 1 / ‖p.1 - c p.2‖ * ‖F p‖ ≤ 0 * g p.2 + ‖F p‖
  · rw [zero_mul,zero_add]; /-> ⊢ 1 / ‖p.1 - c p.2‖ * ‖F p‖ ≤ ‖F p‖ -/ exact mul_le_of_le_one_left (norm_nonneg _) (div_le_one_of_le₀ (not_lt.1 k) (norm_nonneg _))
def Vn (y : Space) : ℝ := -6*(1/‖y-!₂[0,0,-1.274]‖) + -6*(1/‖y-!₂[0,0,1.274]‖)
lemma good_V : Good Vn := by
  have l : LocallyIntegrable fun y : Space => 1/‖y‖ := locallyIntegrable_of_norm_le_rpow (C := 1) (α := 1) (by simp) (by simp) (.of_forall fun x => by simp [rpow_neg_one]) (Measurable.aestronglyMeasurable (by fun_prop))
  have (c : Space) : Good fun y : Space => 1/‖y-c‖ := fun f h => by
    --> c : Space;  f : Space → ℝ;  h : CC f  ⊢ Integrable (fun x => (fun y => 1 / ‖y - c‖) x * f x) volume
    simpa using (l.integrable_smul_right_of_hasCompactSupport (h.1.comp (Homeomorph.addRight c).continuous) (h.2.comp_homeomorph (Homeomorph.addRight c))).comp_sub_right c
  exact ((this _).mul continuous_const).add ((this _).mul continuous_const)
def gr1 (f : Space → ℝ) (y : Space) := ∑ k, fderiv ℝ f y (ek k)^2
section
variable {n : ℕ}
def ins (i : Fin (n+1)) (y : Space) (x : Cfg n) : Cfg (n+1) := i.insertNth y x
@[simp] lemma ins_same (i : Fin (n+1)) (y x) : ins i y x i = y := by simp [ins]
@[simp] lemma ins_above (i : Fin (n+1)) (y x j) : ins i y x (i.succAbove j) = x j := by simp [ins]
@[simp] lemma ins_upd (i : Fin (n+1)) (y x z) : Function.update (ins i y x) i z = ins i z x := by simp [ins]
lemma ins_mp (i : Fin (n+1)) : MeasurePreserving (MeasurableEquiv.piFinSuccAbove (fun _ => Space) i).symm := (volume_preserving_piFinSuccAbove _ i).symm
lemma ins_int (i : Fin (n+1)) {F : Cfg (n+1) → ℝ} : Integrable (fun p : Space × Cfg n => F (ins i p.1 p.2)) ↔ Integrable F := (ins_mp i).integrable_comp_emb (MeasurableEquiv.measurableEmbedding _)
lemma ins_eq (i : Fin (n+1)) (F : Cfg (n+1) → ℝ) : ∫ x, F x = ∫ p : Space × Cfg n, F (ins i p.1 p.2) := ((ins_mp i).integral_comp' F).symm
lemma fub1 (i : Fin (n+1)) {F : Cfg (n+1) → ℝ} (h : Integrable F) : ∫ x, F x = ∫ x, ∫ y, F (ins i y x) := (ins_eq i F).trans (integral_prod_symm _ ((ins_int i).2 h))
lemma fub2 (i : Fin (n+1)) {F : Cfg (n+1) → ℝ} (h : Integrable F) : ∫ x, F x = ∫ y, ∫ x, F (ins i y x) := (ins_eq i F).trans (integral_prod _ ((ins_int i).2 h))
lemma ins_n1 (i : Fin (n+1)) (y x) : ‖y‖ ≤ ‖ins i y x‖ := by simpa using norm_le_pi_norm (ins i y x) i
lemma ins_n2 (i : Fin (n+1)) (y x) : ‖x‖ ≤ ‖ins i y x‖ := (pi_norm_le_iff_of_nonneg (norm_nonneg _)).2 fun j => by simpa using norm_le_pi_norm (ins i y x) (i.succAbove j)
lemma ins_sm (i : Fin (n+1)) : ContDiff ℝ (⊤:ℕ∞) fun p : Space × Cfg n => ins i p.1 p.2 := by
  rw [contDiff_pi,Fin.forall_iff_succAbove i]; simp only [ins_same,ins_above]; exact ⟨by fun_prop,fun _ => by fun_prop⟩
lemma Test.s1 {ψ : Cfg (n+1) → ℝ} (h : Test ψ) (i x) : Test fun y => ψ (ins i y x) := by
  obtain ⟨R,r,k⟩ := cs_iff.1 h.2
  --> R : ℝ;  r : 0 ≤ R;  k : ∀ (x : Cfg (n + 1)), ψ x ≠ 0 → ‖x‖ ≤ R
  exact ⟨h.1.comp ((ins_sm i).comp (contDiff_id.prodMk contDiff_const)),cs_iff.2 ⟨R,r,fun y l => (ins_n1 i y x).trans (k _ l)⟩⟩
lemma Test.s2 {ψ : Cfg (n+1) → ℝ} (h : Test ψ) (i y) : Test fun x => ψ (ins i y x) := by
  obtain ⟨R,r,k⟩ := cs_iff.1 h.2
  --> R : ℝ;  r : 0 ≤ R;  k : ∀ (x : Cfg (n + 1)), ψ x ≠ 0 → ‖x‖ ≤ R
  exact ⟨h.1.comp ((ins_sm i).comp (contDiff_const.prodMk contDiff_id)),cs_iff.2 ⟨R,r,fun x l => (ins_n2 i y x).trans (k _ l)⟩⟩
def Dd (ψ : Cfg n → ℝ) (i : Fin n) (k : Fin 3) (x : Cfg n) := fderiv ℝ ψ x (Pi.single i (ek k))
def gr (ψ : Cfg n → ℝ) (i : Fin n) (x : Cfg n) := ∑ k, Dd ψ i k x^2
lemma gr_s1 {ψ : Cfg (n+1) → ℝ} (h : Test ψ) (i y x) : gr ψ i (ins i y x) = gr1 (fun y => ψ (ins i y x)) y := by
  refine sum_congr rfl fun k _ => congrArg (·^2) ((line_d h.1 _ _).unique ?_)
  --> k : Fin 3;  x✝ : k ∈ univ
  --> ⊢ HasDerivAt (fun t => ψ (ins i y x + t • Pi.single i (ek k))) ((fderiv ℝ (fun y => ψ (ins i y x)) y) (ek k)) 0
  convert! line_d (h.s1 i x).1 y (ek k) using 3
  --> x✝ : ℝ  ⊢ ins i y x + x✝ • Pi.single i (ek k) = ins i (y + x✝ • ek k) x
  rw [funext_iff,Fin.forall_iff_succAbove i]; /-> ⊢ (ins i y x + x✝ • Pi.single i (ek k)) i = ins i (y + x✝ • ek k) x i ∧ ∀ (i_1 : Fin n), (ins i y x + x✝ • Pi.single i (ek k)) (i.succAbove i_1) = ins i (y + x✝ • ek k) x (i.succAbove i_1) -/ simp
lemma gr_s2 {ψ : Cfg (n+1) → ℝ} (h : Test ψ) (i : Fin (n+1)) (j y x) : gr ψ (i.succAbove j) (ins i y x) = gr (fun x => ψ (ins i y x)) j x := by
  refine sum_congr rfl fun k _ => congrArg (·^2) ((line_d h.1 _ _).unique ?_)
  --> k : Fin 3;  x✝ : k ∈ univ
  --> ⊢ HasDerivAt (fun t => ψ (ins i y x + t • Pi.single (i.succAbove j) (ek k))) (Dd (fun x => ψ (ins i y x)) j k x) 0
  unfold Dd
  --> ⊢ HasDerivAt … ((fderiv ℝ (fun x => ψ (ins i y x)) x) (Pi.single j (ek k))) 0
  convert! line_d (h.s2 i y).1 x (Pi.single j (ek k)) using 3
  --> x✝ : ℝ  ⊢ ins i y x + x✝ • Pi.single (i.succAbove j) (ek k) = ins i y (x + x✝ • Pi.single j (ek k))
  rw [funext_iff,Fin.forall_iff_succAbove i]; /-> ⊢ (ins i y x + …) i = ins i y (x + x✝ • Pi.single j (ek k)) i ∧ ∀ (i_1 : Fin n), (ins i y x + x✝ • Pi.single (i.succAbove j) (ek k)) (i.succAbove i_1) = ins i y (x + x✝ • Pi.single j (ek k)) (i.succAbove i_1) -/ simp [Pi.single_apply]
lemma good_sing (i : Fin (n+1)) (c : Cfg n → Space) (hc : Measurable c) : Good fun x : Cfg (n+1) => 1/‖x i-c fun j => x (i.succAbove j)‖ := by
  intro f h
  --> f : Cfg (n + 1) → ℝ;  h : CC f
  --> ⊢ Integrable (fun x => (fun x => 1 / ‖x i - c fun j => x (i.succAbove j)‖) x * f x) volume
  obtain ⟨R,r,k⟩ := cs_iff.1 h.2
  --> R : ℝ;  r : 0 ≤ R;  k : ∀ (x : Cfg (n + 1)), f x ≠ 0 → ‖x‖ ≤ R
  obtain ⟨C,hC⟩ := h.bc.2.2
  --> C : ℝ;  hC : ∀ (x : Cfg (n + 1)), ‖f x‖ ≤ C
  rw [← ins_int i]; simp only [ins_same,ins_above]
  --> ⊢ Integrable (fun p => 1 / ‖p.1 - c fun j => p.2 j‖ * f (ins i p.1 p.2)) volume
  refine sing_int (g := (Metric.closedBall 0 R).indicator fun _ => C) ((ins_int i).2 h.int) ((integrable_indicator_iff measurableSet_closedBall).2 (continuousOn_const.integrableOn_compact (isCompact_closedBall _ _))) hc fun y x => ?_
  --> y : Space;  x : Cfg n
  --> ⊢ ‖f (ins i (y, x).1 (y, x).2)‖ ≤ (Metric.closedBall 0 R).indicator (fun x => C) x
  simp only [Set.indicator,mem_closedBall_zero_iff]; split_ifs with l
  --> l : ‖x‖ ≤ R  ⊢ ‖f (ins i y x)‖ ≤ C
  · exact hC _
  --> l : ¬‖x‖ ≤ R  ⊢ ‖f (ins i y x)‖ ≤ 0
  · rw [norm_le_zero_iff]; by_contra m; /-> m : ¬f (ins i y x) = 0  ⊢ False -/ exact l ((ins_n2 i y x).trans (k _ m))
lemma good_pt (i : Fin n) (c : Space) : Good fun x : Cfg n => 1/‖x i-c‖ := by
  cases n; exact i.elim0; /-> i : Fin (n✝ + 1) -/ exact good_sing i (fun _ => c) measurable_const
lemma good_pair (i j : Fin n) : Good fun x : Cfg n => 1/‖x i-x j‖ := by
  cases n; /-> i j : Fin 0 -/ exact i.elim0
  --> i j : Fin (n✝ + 1)
  rcases Fin.eq_self_or_eq_succAbove i j with rfl|⟨k,rfl⟩
  --> ⊢ Good fun x => 1 / ‖x j - x j‖
  · simp only [sub_self]; /-> ⊢ Good fun x => 1 / ‖0‖ -/ exact good_c continuous_const
  --> k : Fin n✝  ⊢ Good fun x => 1 / ‖x i - x (i.succAbove k)‖
  · exact good_sing i (fun x => x k) (by fun_prop)
lemma good_Vi (i : Fin n) : Good fun x : Cfg n => Vn (x i) := ((good_pt _ _).mul continuous_const).add ((good_pt _ _).mul continuous_const)
def Cl (x : Cfg n) : ℝ := ∑ i, Vn (x i)+1/2*∑ i, ∑ j, 1/‖x i-x j‖
lemma good_Cl : Good (@Cl n) := (good_sum good_Vi).add ((good_sum fun i => good_sum (good_pair i)).mul continuous_const)
lemma cl_eq (x : Cfg n) : coulomb nuclei x = Cl x := by
  have a (i j) : 1/‖x i-x j‖ = (if j < i then 1/‖x i-x j‖ else 0)+(if i<j then 1/‖x j-x i‖ else 0) := by
    rcases lt_trichotomy i j with h|h|h
    --> h : i < j
    · simp [h,h.not_gt,norm_sub_rev]
    --> h : i = j
    · simp [h]
    --> h : j < i
    · simp [h,h.not_gt]
  have b : ∑ i, ∑ j, 1/‖x i-x j‖ = 2*∑ i, ∑ j ∈ Iio i, 1/‖x i-x j‖ := by
    rw [sum_congr rfl fun i _ => sum_congr rfl fun j _ => a i j]; simp only [sum_add_distrib]
    --> ⊢ ((∑ x_1, ∑ x_2, if x_2 < x_1 then 1 / ‖x x_1 - x x_2‖ else 0) + ∑ x_1, ∑ x_2, if x_1 < x_2 then 1 / ‖x x_2 - x x_1‖ else 0) = 2 * ∑ i, ∑ j < i, 1 / ‖x i - x j‖
    rw [sum_comm (f := fun i j => if i<j then 1/‖x j-x i‖ else 0)]; /-> ⊢ (… + ∑ y, ∑ x_1, if x_1 < y then 1 / ‖x y - x x_1‖ else 0) = 2 * ∑ i, ∑ j < i, 1 / ‖x i - x j‖ -/ simp only [← sum_filter,filter_gt_eq_Iio,two_mul]
  rw [Cl,b,← mul_assoc,show (1/2*2:ℝ)=1 by norm_num,one_mul,← sum_add_distrib]
  --> ⊢ coulomb nuclei x = ∑ x_1, (Vn (x x_1) + ∑ j < x_1, 1 / ‖x x_1 - x j‖)
  refine sum_congr rfl fun i _ => ?_
  --> i : Fin n;  x✝ : i ∈ univ
  --> ⊢ ∑ j < i, 1 / ‖x i - x j‖ - (List.map (fun n => n.1 / ‖x i - n.2‖) nuclei).sum = Vn (x i) + ∑ j < i, 1 / ‖x i - x j‖
  simp only [nuclei,Vn,List.map,List.sum_cons,List.sum_nil]; /-> ⊢ ∑ j < i, 1 / ‖x i - x j‖ - (6 / ‖x i - !₂[0, 0, -1.274]‖ + (6 / ‖x i - !₂[0, 0, 1.274]‖ + 0)) = -6 * (1 / ‖x i - !₂[0, 0, -1.274]‖) + -6 * (1 / ‖x i - !₂[0, 0, 1.274]‖) + ∑ j < i, 1 / ‖x i - x j‖ -/ ring
def Wr (y : Space) (x : Cfg n) : ℝ := ∑ j, 1/‖x j-y‖
def den (E : ℝ) (ψ : Cfg n → ℝ) (x : Cfg n) := 1/2*∑ i, gr ψ i x+(Cl x-E)*ψ x^2
lemma den_ins {ψ : Cfg (n+1) → ℝ} (h : Test ψ) (E i y x) : den E ψ (ins i y x) = gr ψ i (ins i y x)/2+(Vn y+Wr y x)*ψ (ins i y x)^2+den E (fun x => ψ (ins i y x)) x := by
  simp only [den,Cl,Wr,Fin.sum_univ_succAbove _ i,gr_s2 h,ins_same,ins_above,sum_add_distrib,sub_self,norm_zero,norm_sub_rev y (x _)]; ring
lemma Test.gi {ψ p : Cfg n → ℝ} (h : Test ψ) (i) (c : Continuous p) : Integrable fun x => p x*gr ψ i x := by
  simp only [gr,mul_sum]; /-> ⊢ Integrable (fun x => ∑ i_1, p x * Dd ψ i i_1 x ^ 2) volume -/ exact integrable_finset_sum _ fun k _ => ((h.d _).sq.mul c).int
lemma Test.di {ψ : Cfg n → ℝ} (h : Test ψ) (E) : Integrable (den E ψ) := by
  refine Integrable.add ?_ (good_Cl.add (good_c (continuous_const (y := -E))) _ h.cc.sq)
  --> ⊢ Integrable (fun x => 1 / 2 * ∑ i, gr ψ i x) volume
  simp only [mul_sum]; /-> ⊢ Integrable (fun x => ∑ i, 1 / 2 * gr ψ i x) volume -/ exact integrable_finset_sum _ fun i _ => h.gi i continuous_const
/-- `f` is integrable, with integral `a`. -/
def HI {X : Type} [MeasureSpace X] (f : X → ℝ) (a : ℝ) := Integrable f ∧ ∫ x, f x = a
section
variable {X : Type} [MeasureSpace X] {f g : X → ℝ} {a b : ℝ}
lemma hi (h : Integrable f) : HI f (∫ x, f x) := ⟨h,rfl⟩
lemma HI.add (h : HI f a) (k : HI g b) : HI (fun x => f x+g x) (a+b) := ⟨h.1.add k.1,by rw [integral_add h.1 k.1,h.2,k.2]⟩
lemma HI.sub (h : HI f a) (k : HI g b) : HI (fun x => f x-g x) (a-b) := ⟨h.1.sub k.1,by rw [integral_sub h.1 k.1,h.2,k.2]⟩
lemma HI.mul (h : HI f a) (c : ℝ) : HI (fun x => c*f x) (c*a) := ⟨h.1.const_mul c,by rw [integral_const_mul,h.2]⟩
lemma hi_sum {I : Type} (s : Finset I) {f : I → X → ℝ} {a : I → ℝ} (h : ∀ i ∈ s, HI (f i) (a i)) : HI (fun x => ∑ i ∈ s, f i x) (∑ i ∈ s, a i) := …  -- left out, as it's much like another proof
lemma HI.le (h : HI f a) (k : HI g b) (l : ∀ x, f x ≤ g x) : a ≤ b := h.2 ▸ k.2 ▸ integral_mono h.1 k.1 l
lemma HI.nn (h : HI f a) (l : ∀ x, 0 ≤ f x) : 0 ≤ a := h.2 ▸ integral_nonneg l
lemma HI.cv (h : HI f a) (l : ∀ x, g x = f x) (k : b = a) : HI g b := by rwa [funext l,k]
end
def Anti (s : Fin n → Prop) (ψ : Cfg n → ℝ) := ∀ i j, i ≠ j → (s i ↔ s j) → ∀ x, ψ (x ∘ Equiv.swap i j) = -ψ x
lemma pauli1 {ψ : Cfg (n+1) → ℝ} (h : Test ψ) {f : Space → ℝ} (hf : BC f) (S : Finset (Fin (n+1))) (an : ∀ i ∈ S, ∀ j ∈ S, i ≠ j → ∀ x, ψ (x ∘ Equiv.swap i j) = -ψ x) :
    (∀ i, Integrable fun x => (∫ y, f y*ψ (ins i y x))^2) ∧ ∑ i ∈ S, ∫ x, (∫ y, f y*ψ (ins i y x))^2 ≤ (∫ y, f y^2)*∫ x, ψ x^2 := by
  let P i (x : Cfg (n+1)) := f (x i)*∫ y, f y*ψ (Function.update x i y)
  have b i : BC (P i) := by
    have fm := hf.1; have pm := h.cc.bc.1
    --> fm : Measurable f;  pm : Measurable ψ
    obtain ⟨R,r,k⟩ := cs_iff.1 h.2
    --> R : ℝ;  r : 0 ≤ R;  k : ∀ (x : Cfg (n + 1)), ψ x ≠ 0 → ‖x‖ ≤ R
    obtain ⟨R',r',k'⟩ := cs_iff.1 hf.2.1
    --> R' : ℝ;  r' : 0 ≤ R';  k' : ∀ (x : Space), f x ≠ 0 → ‖x‖ ≤ R'
    obtain ⟨C,hC⟩ := h.cc.bc.2.2
    --> C : ℝ;  hC : ∀ (x : Cfg (n + 1)), ‖ψ x‖ ≤ C
    obtain ⟨D,hD⟩ := hf.2.2
    --> D : ℝ;  hD : ∀ (x : Space), ‖f x‖ ≤ D
    refine ⟨Measurable.mul (by fun_prop) (StronglyMeasurable.integral_prod_right' (f := fun p : Cfg (n+1) × Space => f p.2*ψ (Function.update p.1 i p.2)) (Measurable.stronglyMeasurable (by fun_prop))).measurable,cs_iff.2 ⟨R+R',by positivity,fun x l => ?_⟩,D*∫ y, ‖f y‖*C,fun x => norm_mul_le_of_le (hD _) (norm_integral_le_of_norm_le (hf.int.norm.mul_const C) (.of_forall fun y => norm_mul_le_of_le le_rfl (hC _)))⟩
    --> x : Cfg (n + 1);  l : P i x ≠ 0  ⊢ ‖x‖ ≤ R + R'
    refine (pi_norm_le_iff_of_nonneg (by positivity)).2 fun j => ?_
    --> j : Fin (n + 1)  ⊢ ‖x j‖ ≤ R + R'
    by_cases e : j=i
    --> e : j = i
    · rw [e]; /-> ⊢ ‖x i‖ ≤ R + R' -/ linarith [k' _ (left_ne_zero_of_mul l)]
    --> e : ¬j = i
    obtain ⟨y,hy⟩ := exists_ne_zero_of_integral_ne_zero (right_ne_zero_of_mul l)
    --> y : Space;  hy : f y * ψ (Function.update x i y) ≠ 0
    have := (norm_le_pi_norm _ j).trans (k _ (right_ne_zero_of_mul hy))
    --> this : ‖Function.update x i y j‖ ≤ R
    rw [Function.update_of_ne e] at this; /-> this : ‖x j‖ ≤ R -/ linarith
  have e1 i x : ∫ y, P i (ins i y x)*ψ (ins i y x) = (∫ y, f y*ψ (ins i y x))^2 := by
    simp only [P,ins_same,ins_upd,mul_right_comm _ (integral _ _),integral_mul_const,sq]
  refine ⟨fun i => by simpa only [e1] using ((ins_int i).2 ((b i).mi h.cc.bc)).integral_prod_right,?_⟩
  --> ⊢ ∑ i ∈ S, ∫ (x : Cfg n), (∫ (y : Space), f y * ψ (ins i y x)) ^ 2 ≤ (∫ (y : Space), f y ^ 2) * ∫ (x : Cfg (n + 1)), ψ x ^ 2
  let A i := ∫ x, (∫ y, f y*ψ (ins i y x))^2
  have h1 i : HI (fun x => P i x*ψ x) (A i) := ⟨(b i).mi h.cc.bc,by rw [fub1 i ((b i).mi h.cc.bc)]; /-> i : Fin (n + 1)  ⊢ ∫ (x : Cfg n) (y : Space), P i (ins i y x) * ψ (ins i y x) = A i -/ simp only [e1,A]⟩
  have h2 i (si : i ∈ S) j (sj : j ∈ S) : HI (fun x => P i x*P j x) (if i=j then (∫ y, f y^2)*A i else 0) := by
    refine ⟨(b i).mi (b j),?_⟩
    --> ⊢ ∫ (x : Cfg (n + 1)), (fun x => P i x * P j x) x = if i = j then (∫ (y : Space), f y ^ 2) * A i else 0
    rw [fub1 i ((b i).mi (b j))]; split_ifs with e
    --> e : i = j
    --> ⊢ ∫ (x : Cfg n) (y : Space), P i (ins i y x) * P j (ins i y x) = (∫ (y : Space), f y ^ 2) * A i
    · subst e; /-> sj : i ∈ S  ⊢ ∫ (x : Cfg n) (y : Space), P i (ins i y x) * P i (ins i y x) = (∫ (y : Space), f y ^ 2) * A i -/ simp only [P,A,ins_same,ins_upd,← sq,mul_pow,integral_mul_const,integral_const_mul]
    --> e : ¬i = j  ⊢ ∫ (x : Cfg n) (y : Space), P i (ins i y x) * P j (ins i y x) = 0
    refine integral_eq_zero_of_ae (.of_forall fun x => ?_)
    --> x : Cfg n  ⊢ (fun x => ∫ (y : Space), P i (ins i y x) * P j (ins i y x)) x = 0 x
    let K y z := f y*f z*ψ (Function.update (ins i y x) j z)
    have ks y z : K y z = -K z y := by
      simp only [K]; rw [← mul_neg,← an i si j sj e,mul_comm (f y),← ins_upd i 0 x y,← ins_upd i 0 x z]; congr 2; funext k
      --> k : Fin (n + 1)
      --> ⊢ Function.update (Function.update (ins i 0 x) i y) j z k = (Function.update (Function.update (ins i 0 x) i z) j y ∘ ⇑(Equiv.swap i j)) k
      simp only [Function.comp,Function.update_apply,Equiv.swap_apply_def]; /-> ⊢ (if k = j then z else if k = i then y else ins i 0 x k) = if (if k = i then j else if k = j then i else k) = j then y else if (if k = i then j else if k = j then i else k) = i then z else ins i 0 x (if k = i then j else if k = j then i else k) -/ grind
    have ki : Integrable (Function.uncurry K) (volume.prod volume) := by
      obtain ⟨C,hC⟩ := h.cc.bc.2.2
      --> C : ℝ;  hC : ∀ (x : Cfg (n + 1)), ‖ψ x‖ ≤ C
      exact (hf.int.mul_prod hf.int).mul_bdd (Continuous.aestronglyMeasurable (h.cc.1.comp (Continuous.update ((ins_sm i).continuous.comp (continuous_fst.prodMk continuous_const)) j continuous_snd))) (.of_forall fun _ => hC _)
    have k0 : ∫ y, ∫ z, K y z = 0 := by
      have a := integral_integral_swap ki
      --> a : ∫ (x : Space) (y : Space), K x y = ∫ (y : Space) (x : Space), K x y
      conv_rhs at a => enter [2,y,2,z]; rw [ks]
      --> a : ∫ (x : Space) (y : Space), K x y = ∫ (y : Space) (z : Space), -K y z
      simp only [integral_neg] at a; /-> a : ∫ (x : Space) (y : Space), K x y = -∫ (x : Space) (y : Space), K x y -/ linarith
    obtain ⟨l,rfl⟩ := Fin.exists_succAbove_eq (Ne.symm e)
    --> l : Fin n;  sj : i.succAbove l ∈ S;  e : ¬i = i.succAbove l
    --> ⊢ (fun x => ∫ (y : Space), P i (ins i y x) * P (i.succAbove l) (ins i y x)) x = 0 x
    trans (∫ y, ∫ z, K y z)*(f (x l)*∫ y, f y*ψ (ins i y x))
    --> ⊢ … = (∫ (y : Space) (z : Space), K y z) * (f (x l) * ∫ (y : Space), f y * ψ (ins i y x))
    · rw [← integral_mul_const]; refine integral_congr_ae (.of_forall fun y => ?_); simp only [P,K,ins_same,ins_above,ins_upd,mul_assoc,integral_const_mul]; /-> y : Space  ⊢ f y * ((∫ (y : Space), f y * ψ (ins i y x)) * (f (x l) * ∫ (y_1 : Space), f y_1 * ψ (Function.update (ins i y x) (i.succAbove l) y_1))) = f y * ((∫ (a : Space), f a * ψ (Function.update (ins i y x) (i.succAbove l) a)) * …) -/ ring
    --> ⊢ (∫ (y : Space) (z : Space), K y z) * (f (x l) * ∫ (y : Space), f y * ψ (ins i y x)) = 0 x
    · simp [k0]
  have q (t : ℝ) : 0 ≤ (∫ x, ψ x^2)*(t*t)+(2*∑ i ∈ S, A i)*t+(∫ y, f y^2)*∑ i ∈ S, A i := by
    have := ((((hi h.cc.sq.int).mul (t*t)).add ((hi_sum S fun i _ => h1 i).mul (2*t))).add (hi_sum S fun i si => hi_sum S (h2 i si))).nn fun x => by
      --> x : Cfg (n + 1)
      --> ⊢ 0 ≤ t * t * ψ x ^ 2 + 2 * t * ∑ i ∈ S, P i x * ψ x + ∑ i ∈ S, ∑ i_1 ∈ S, P i x * P i_1 x
      simp only [← mul_sum,← sum_mul]; /-> ⊢ 0 ≤ t * t * ψ x ^ 2 + 2 * t * ((∑ i ∈ S, P i x) * ψ x) + (∑ i ∈ S, P i x) * ∑ i ∈ S, P i x -/ linear_combination sq_nonneg (t*ψ x+∑ i ∈ S, P i x)
    --> this : 0 ≤ (t * t * ∫ (x : Cfg (n + 1)), ψ x ^ 2) + 2 * t * ∑ i ∈ S, A i + ∑ i ∈ S, ∑ i_1 ∈ S, if i = i_1 then (∫ (y : Space), f y ^ 2) * A i else 0
    simp only [sum_ite_eq,sum_ite_mem,inter_self,← mul_sum] at this; /-> this : 0 ≤ (t * t * ∫ (x : Cfg (n + 1)), ψ x ^ 2) + 2 * t * ∑ i ∈ S, A i + (∫ (y : Space), f y ^ 2) * ∑ i ∈ S, A i -/ linarith
  have d := discrim_le_zero q
  --> d : discrim (∫ (x : Cfg (n + 1)), ψ x ^ 2) (2 * ∑ i ∈ S, A i) ((∫ (y : Space), f y ^ 2) * ∑ i ∈ S, A i) ≤ 0
  have : 0 ≤ (∫ y, f y^2)*∫ x, ψ x^2 := by positivity
  unfold discrim at d; change ∑ i ∈ S, A i ≤ _; /-> d : (2 * ∑ i ∈ S, A i) ^ 2 - (4 * ∫ (x : Cfg (n + 1)), ψ x ^ 2) * ((∫ (y : Space), f y ^ 2) * ∑ i ∈ S, A i) ≤ 0  ⊢ ∑ i ∈ S, A i ≤ (∫ (y : Space), f y ^ 2) * ∫ (x : Cfg (n + 1)), ψ x ^ 2 -/ nlinarith
lemma pauli2 {ψ : Cfg (n+1) → ℝ} (h : Test ψ) {s} (an : Anti s ψ) {f : Space → ℝ} (hf : BC f) : ∑ i, ∫ x, (∫ y, f y*ψ (ins i y x))^2 ≤ (∫ y, f y^2)*(2*∫ x, ψ x^2) := by
  classical
  rw [← sum_filter_add_sum_filter_not _ s]
  --> ⊢ (∑ x with s x, ∫ (x_1 : Cfg n), (∫ (y : Space), f y * ψ (ins x y x_1)) ^ 2) + ∑ x with ¬s x, ∫ (x_1 : Cfg n), (∫ (y : Space), f y * ψ (ins x y x_1)) ^ 2 ≤ …
  linear_combination (pauli1 h hf {i | s i} fun i a j b e => an i j e (by simp_all)).2+(pauli1 h hf {i | ¬s i} fun i a j b e => an i j e (by simp_all)).2
def OB (p w : Space → ℝ) (C : ℝ) := ∃ f : ℕ → Space → ℝ, (∀ k ∈ range 5, BC (f k)) ∧ ∑ k ∈ range 5, ∫ y, f k y^2 ≤ C ∧ ∀ φ, Test φ → 0 ≤ (∫ y, p y*gr1 φ y+w y*φ y^2)+∑ k ∈ range 5, (∫ y, f k y*φ y)^2
lemma OB.many {p w C} (o : OB p w C) (cp : Continuous p) (gw : ∀ i, Good fun x : Cfg (n+1) => w (x i)) {ψ : Cfg (n+1) → ℝ} (h : Test ψ) {s} (an : Anti s ψ) :
    ∃ a, HI (fun x => ∑ i, (p (x i)*gr ψ i x+w (x i)*ψ x^2)) a ∧ 0 ≤ a+C*(2*∫ x, ψ x^2) := by
  obtain ⟨f,b,c,o⟩ := o
  --> f : ℕ → Space → ℝ;  b : ∀ k ∈ range 5, BC (f k);  c : ∑ k ∈ range 5, ∫ (y : Space), f k y ^ 2 ≤ C
  --> o : ∀ (φ : Space → ℝ), Test φ → 0 ≤ (∫ (y : Space), p y * gr1 φ y + w y * φ y ^ 2) + ∑ k ∈ range 5, (∫ (y : Space), f k y * φ y) ^ 2
  have I i : Integrable fun x => p (x i)*gr ψ i x+w (x i)*ψ x^2 := (h.gi i (by fun_prop)).add (gw i _ h.cc.sq)
  refine ⟨_,hi_sum _ fun i _ => hi (I i),?_⟩
  --> ⊢ 0 ≤ (∑ i, ∫ (x : Cfg (n + 1)), p (x i) * gr ψ i x + w (x i) * ψ x ^ 2) + …
  have k := sum_le_sum fun k hk => pauli2 h an (b k hk)
  --> k : ∑ i ∈ range 5, ∑ i_1, ∫ (x : Cfg n), (∫ (y : Space), f i y * ψ (ins i_1 y x)) ^ 2 ≤ ∑ i ∈ range 5, (∫ (y : Space), f i y ^ 2) * (2 * ∫ (x : Cfg (n + 1)), ψ x ^ 2)
  rw [← sum_mul,sum_comm] at k
  --> k : ∑ y, ∑ x ∈ range 5, ∫ (x_1 : Cfg n), (∫ (y_1 : Space), f x y_1 * ψ (ins y y_1 x_1)) ^ 2 ≤ (∑ i ∈ range 5, ∫ (y : Space), f i y ^ 2) * (2 * ∫ (x : Cfg (n + 1)), ψ x ^ 2)
  grw [← c,← k,← sum_add_distrib]
  --> ⊢ 0 ≤ ∑ x, ((∫ (x_1 : Cfg (n + 1)), p (x_1 x) * gr ψ x x_1 + w (x_1 x) * ψ x_1 ^ 2) + ∑ x_1 ∈ range 5, ∫ (x_2 : Cfg n), (∫ (y : Space), f x_1 y * ψ (ins x y x_2)) ^ 2)
  refine sum_nonneg fun i _ => ?_
  --> i : Fin (n + 1);  x✝ : i ∈ univ
  --> ⊢ 0 ≤ (∫ (x : Cfg (n + 1)), p (x i) * gr ψ i x + w (x i) * ψ x ^ 2) + ∑ x ∈ range 5, ∫ (x_1 : Cfg n), (∫ (y : Space), f x y * ψ (ins i y x_1)) ^ 2
  rw [fub1 i (I i)]
  --> ⊢ 0 ≤ (∫ (x : Cfg n) (y : Space), p (ins i y x i) * gr ψ i (ins i y x) + w (ins i y x i) * ψ (ins i y x) ^ 2) + …
  refine ((hi ((ins_int i).2 (I i)).integral_prod_right).add (hi_sum _ fun k hk => hi ((pauli1 h (b k hk) ∅ (by simp)).1 i))).nn fun x => ?_
  --> x : Cfg n
  --> ⊢ 0 ≤ (∫ (x_1 : Space), p (ins i (x_1, x).1 (x_1, x).2 i) * gr ψ i (ins i (x_1, x).1 (x_1, x).2) + w (ins i (x_1, x).1 (x_1, x).2 i) * ψ (ins i (x_1, x).1 (x_1, x).2) ^ 2) + ∑ i_1 ∈ range 5, (∫ (y : Space), f i_1 y * ψ (ins i y x)) ^ 2
  simpa only [ins_same,gr_s1 h] using o _ (h.s1 i x)
lemma ae_inj : ∀ᵐ x : Cfg n, ∀ i j, i ≠ j → x i ≠ x j := by
  simp only [ae_all_iff]; intro i j e
  have := Measure.addHaar_submodule (volume : Measure (Cfg n)) (LinearMap.ker ((LinearMap.proj i : Cfg n →ₗ[ℝ] Space)-LinearMap.proj j)) (fun h => by
    have := Submodule.eq_top_iff'.1 h (Pi.single j (ek 0)); simp [e,ek] at this)
  refine measure_mono_null (fun x h => ?_) this
  simpa [sub_eq_zero] using h
end
end
noncomputable section
open MeasureTheory Finset Real
set_option maxHeartbeats 1000000
lemma far_test {δ : ℝ} (d : 0 < δ) (R : ℝ) : ∃ g : Space → ℝ, ∃ N T, Test g ∧ HI (fun y => g y^2) N ∧ HI (gr1 g) T ∧ 0 < N ∧ T ≤ δ*N ∧ ∀ y, g y ≠ 0 → R ≤ ‖y‖ := by
  obtain ⟨f,h,f0⟩ : ∃ f : Space → ℝ, Test f ∧ f 0 = 1 := by
    let b : ContDiffBump (0:Space) := default
    exact ⟨b,⟨b.contDiff,b.hasCompactSupport⟩,b.one_of_mem_closedBall (by simp [b.rIn_pos.le])⟩
  have N : 0 < ∫ y, f y^2 := h.cc.sq.1.integral_pos_of_hasCompactSupport_nonneg_nonzero h.cc.sq.2 (fun _ => sq_nonneg _) (x := 0) (by simp [f0])
  obtain ⟨l,l0,hl⟩ := exists_pos_mul_lt (mul_pos d N) (∫ y, gr1 f y)
  --> l : ℝ;  l0 : 0 < l;  hl : (∫ (y : Space), gr1 f y) * l < δ * ∫ (y : Space), f y ^ 2
  obtain ⟨t,t0,rfl⟩ : ∃ s>0, s^2=l := ⟨√l,by positivity,sq_sqrt l0.le⟩
  obtain ⟨r,r0,k⟩ := cs_iff.1 h.2
  --> r : ℝ;  r0 : 0 ≤ r;  k : ∀ (x : Space), f x ≠ 0 → ‖x‖ ≤ r
  obtain ⟨c,hc⟩ := NormedSpace.exists_lt_norm ℝ Space (t*R+r)
  --> c : Space;  hc : t * R + r < ‖c‖
  have sc {F : Space → ℝ} (i : Integrable F) : HI (fun y => F (t•y+c)) ((t^3)⁻¹*∫ y, F y) :=
    ⟨(i.comp_add_right c).comp_smul t0.ne',by rw [Measure.integral_comp_smul_of_nonneg volume (fun y => F (y+c)) t (hR := t0.le),integral_add_right_eq_self]; /-> F : Space → ℝ;  i : Integrable F volume  ⊢ (t ^ Module.finrank ℝ Space)⁻¹ • ∫ (x : Space), F x = (t ^ 3)⁻¹ * ∫ (y : Space), F y -/ simp⟩
  have T : Test fun y => f (t•y+c) := ⟨h.1.comp (by fun_prop),(h.2.comp_homeomorph (Homeomorph.addRight c)).comp_smul t0.ne'⟩
  refine ⟨_,_,_,T,sc h.cc.sq.int,((sc (F := gr1 f) (integrable_finset_sum _ fun k _ => (h.d _).sq.int)).mul (t^2)).cv (fun y => ?_) rfl,by positivity,by linear_combination (t^3)⁻¹*hl.le,fun y hy => ?_⟩
  --> y : Space  ⊢ gr1 (fun y => f (t • y + c)) y = t ^ 2 * gr1 f (t • y + c)
  · simp only [gr1,mul_sum,← mul_pow]
    --> ⊢ ∑ k, (fderiv ℝ (fun y => f (t • y + c)) y) (ek k) ^ 2 = ∑ x, (t * (fderiv ℝ f (t • y + c)) (ek x)) ^ 2
    refine sum_congr rfl fun k _ => congrArg (·^2) ((line_d T.1 _ _).unique ?_)
    --> k : Fin 3;  x✝ : k ∈ univ
    --> ⊢ HasDerivAt (fun t_1 => f (t • (y + t_1 • ek k) + c)) (t * (fderiv ℝ f (t • y + c)) (ek k)) 0
    convert! line_d h.1 (t•y+c) (t•ek k) using 1
    --> ⊢ (fun t_1 => f (t • (y + t_1 • ek k) + c)) = fun t_1 => f (t • y + c + t_1 • t • ek k)
    · ext s; congr 1; /-> s : ℝ  ⊢ t • (y + s • ek k) + c = t • y + c + s • t • ek k -/ module
    --> ⊢ t * (fderiv ℝ f (t • y + c)) (ek k) = (fderiv ℝ f (t • y + c)) (t • ek k)
    · simp
  --> y : Space;  hy : f (t • y + c) ≠ 0
  · have a := k _ hy; have b := norm_sub_le (t•y+c) (t•y)
    --> a : ‖t • y + c‖ ≤ r;  b : ‖t • y + c - t • y‖ ≤ ‖t • y + c‖ + ‖t • y‖
    rw [add_sub_cancel_left,norm_smul,norm_of_nonneg t0.le] at b; /-> b : ‖c‖ ≤ ‖t • y + c‖ + t * ‖y‖ -/ nlinarith
section
variable {n : ℕ}
def Low (s : Fin n → Prop) (E : ℝ) := ∀ ψ, Test ψ → Anti s ψ → 0 ≤ ∫ x, den E ψ x
lemma perm_den {ψ : Cfg n → ℝ} (h : Test ψ) (σ : Equiv.Perm (Fin n)) (E) : Test (fun x : Cfg n => ψ (x∘σ)) ∧ ∫ x, den E (fun x : Cfg n => ψ (x∘σ)) x = ∫ x, den E ψ x := by
  have T : Test fun x : Cfg n => ψ (x∘σ) := ⟨h.1.comp (contDiff_pi.2 fun i => contDiff_apply ℝ Space (σ i)),h.2.comp_homeomorph (Homeomorph.piCongrLeft (Y := fun _ => Space) σ).symm⟩
  refine ⟨T,Eq.trans (integral_congr_ae (.of_forall fun x => ?_)) ((volume_measurePreserving_piCongrLeft (fun _ => Space) σ).symm.integral_comp' (den E ψ))⟩
  --> x : Cfg n
  --> ⊢ den E (fun x => ψ (x ∘ ⇑σ)) x = den E ψ ((MeasurableEquiv.piCongrLeft (fun x => Space) σ).symm x)
  change _ = den E ψ (x∘σ)
  --> ⊢ den E (fun x => ψ (x ∘ ⇑σ)) x = den E ψ (x ∘ ⇑σ)
  have a : Cl (x∘σ) = Cl x := by
    unfold Cl; congr 1; /-> ⊢ ∑ i, Vn ((x ∘ ⇑σ) i) = ∑ i, Vn (x i) -/ exact Equiv.sum_comp σ fun i => Vn (x i)
    --> ⊢ 1 / 2 * ∑ i, ∑ j, 1 / ‖(x ∘ ⇑σ) i - (x ∘ ⇑σ) j‖ = 1 / 2 * ∑ i, ∑ j, 1 / ‖x i - x j‖
    congr 1; /-> ⊢ ∑ i, ∑ j, 1 / ‖(x ∘ ⇑σ) i - (x ∘ ⇑σ) j‖ = ∑ i, ∑ j, 1 / ‖x i - x j‖ -/ exact Fintype.sum_equiv σ _ _ fun i => Fintype.sum_equiv σ _ _ fun j => rfl
  simp only [den,a]; congr 2; symm
  --> ⊢ ∑ i, gr ψ i (x ∘ ⇑σ) = ∑ i, gr (fun x => ψ (x ∘ ⇑σ)) i x
  refine Fintype.sum_equiv σ _ _ fun i => sum_congr rfl fun k _ => congrArg (·^2) ((line_d h.1 _ _).unique ?_)
  --> i : Fin n;  k : Fin 3;  x✝ : k ∈ univ
  --> ⊢ HasDerivAt (fun t => ψ (x ∘ ⇑σ + t • Pi.single i (ek k))) (Dd (fun x => ψ (x ∘ ⇑σ)) (σ i) k x) 0
  unfold Dd
  --> ⊢ HasDerivAt … ((fderiv ℝ (fun x => ψ (x ∘ ⇑σ)) x) (Pi.single (σ i) (ek k))) 0
  convert! line_d T.1 x (Pi.single (σ i) (ek k)) using 3
  --> ⊢ x ∘ ⇑σ + x✝ • Pi.single i (ek k) = (x + x✝ • Pi.single (σ i) (ek k)) ∘ ⇑σ
  funext j; /-> j : Fin n  ⊢ (x ∘ ⇑σ + x✝ • Pi.single i (ek k)) j = ((x + x✝ • Pi.single (σ i) (ek k)) ∘ ⇑σ) j -/ simp [Pi.single_apply]
lemma sq_disj (a : Fin n → ℝ) (h : ∀ j k, a j ≠ 0 → a k ≠ 0 → j=k) (c : Fin n → ℝ) : (∑ j, c j*a j)^2 = ∑ j, c j^2*a j^2 := by
  rw [sq,sum_mul_sum]; refine sum_congr rfl fun j _ => ?_
  --> j : Fin n;  x✝ : j ∈ univ  ⊢ ∑ j_1, c j * a j * (c j_1 * a j_1) = c j ^ 2 * a j ^ 2
  rw [Fintype.sum_eq_single j]; /-> ⊢ c j * a j * (c j * a j) = c j ^ 2 * a j ^ 2 -/ ring
  --> ⊢ ∀ (x : Fin n), x ≠ j → c j * a j * (c x * a x) = 0
  intro k e; have := h k j; simp only [mul_eq_zero]; /-> k : Fin n;  e : k ≠ j;  this : a k ≠ 0 → a j ≠ 0 → k = j  ⊢ (c j = 0 ∨ a j = 0) ∨ c k = 0 ∨ a k = 0 -/ tauto
open Equiv in
lemma Low.part {s : Fin n → Prop} {E} (L : Low s E) {F : Cfg n → ℝ} (h : Test F) (i) (an : ∀ a b, a ≠ i → b ≠ i → a ≠ b → (s a ↔ s b) → ∀ x, F (x∘swap a b) = -F x)
    (far : ∀ j ≠ i, ∀ x, F x ≠ 0 → ‖x j‖+1 ≤ ‖x i‖) : 0 ≤ ∫ x, den E F x := by
  classical
  let c (j) : ℝ := if j=i then 1 else if (s j ↔ s i) then -1 else 0
  let G j (x : Cfg n) := F (x∘swap i j)
  have T j : Test (G j) := (perm_den h _ E).1
  have su j k (e : k ≠ j) : tsupport (G j) ⊆ {x | ‖x k‖+1 ≤ ‖x j‖} := closure_minimal (fun x hx => by simpa using far (swap i j k) (by grind) _ hx) (isClosed_le (by fun_prop) (by fun_prop))
  have dj x j k (a : x ∈ tsupport (G j)) (b : x ∈ tsupport (G k)) : j=k := by
    by_contra e; have a := su j k (Ne.symm e) a; have b := su k j e b; simp at a b; /-> e : ¬j = k;  a : ‖x k‖ + 1 ≤ ‖x j‖;  b : ‖x j‖ + 1 ≤ ‖x k‖  ⊢ False -/ linarith
  let Ψ x := ∑ j, c j*G j x
  have TP : Test Ψ := ⟨ContDiff.sum fun j _ => contDiff_const.mul (T j).1,by
    --> ⊢ HasCompactSupport Ψ
    simp only [Ψ]; rw [← Finset.sum_fn]; /-> ⊢ HasCompactSupport (∑ c_1, fun x => c c_1 * G c_1 x) -/ exact sum_induction _ HasCompactSupport (fun _ _ => .add) .zero fun j _ => (T j).2.mul_left⟩
  have A1 b (e : i ≠ b) (sb : s i ↔ s b) (x : Cfg n) j : c j*G j (x∘swap i b) = -(c (swap i b j)*G (swap i b j) x) := by
    by_cases e1 : j=i
    --> e1 : j = i
    · simp [c,G,e1,e.symm,sb]
    --> e1 : ¬j = i
    by_cases e2 : j=b
    --> e2 : j = b
    · simp [c,G,e2,e.symm,sb,Function.comp_def]
    --> e2 : ¬j = b
    rw [swap_apply_of_ne_of_ne e1 e2]; simp only [c,if_neg e1]; split_ifs with sj
    --> sj : s j ↔ s i  ⊢ -1 * G j (x ∘ ⇑(swap i b)) = -(-1 * G j x)
    · rw [← mul_neg]; simp only [G]; rw [← an j b e1 e.symm e2 (sj.trans sb)]; congr 2; funext k; simp only [Function.comp]; congr 1; clear * - e e1 e2; /-> k : Fin n  ⊢ (swap i b) ((swap i j) k) = (swap i j) ((swap j b) k) -/ grind
    --> sj : ¬(s j ↔ s i)  ⊢ 0 * G j (x ∘ ⇑(swap i b)) = -(0 * G j x)
    · simp
  have AP : Anti s Ψ := by
    intro a b e sb x; simp only [Ψ,← sum_neg_distrib]
    --> a b : Fin n;  e : a ≠ b;  sb : s a ↔ s b;  x : Fin n → Space
    --> ⊢ ∑ j, c j * G j (x ∘ ⇑(swap a b)) = ∑ x_1, -(c x_1 * G x_1 x)
    refine Fintype.sum_equiv (swap a b) _ _ fun j => ?_
    --> j : Fin n  ⊢ c j * G j (x ∘ ⇑(swap a b)) = -(c ((swap a b) j) * G ((swap a b) j) x)
    by_cases e1 : a=i
    --> e1 : a = i
    · subst e1; /-> an : ∀ (a_1 b : Fin n), a_1 ≠ a → b ≠ a → a_1 ≠ b → (s a_1 ↔ s b) → ∀ (x : Fin n → Space), F (x ∘ ⇑(swap a_1 b)) = -F x;  far : ∀ (j : Fin n), j ≠ a → ∀ (x : Cfg n), F x ≠ 0 → ‖x j‖ + 1 ≤ ‖x a‖;  A1 : ∀ (b : Fin n), a ≠ b → (s a ↔ s b) → ∀ (x : Cfg n) (j : Fin n), c j * G j (x ∘ ⇑(swap a b)) = -(c ((swap a b) j) * G ((swap a b) j) x) -/ exact A1 b e sb x j
    --> e1 : ¬a = i
    by_cases e2 : b=i
    --> e2 : b = i
    · subst e2; rw [swap_comm a]; exact A1 a e.symm sb.symm x j
    --> e2 : ¬b = i
    rw [← mul_neg]; congr 1
    --> ⊢ c j = c ((swap a b) j)
    · simp only [c]; clear * - e1 e2 sb; /-> ⊢ (if j = i then 1 else if s j ↔ s i then -1 else 0) = if (swap a b) j = i then 1 else if s ((swap a b) j) ↔ s i then -1 else 0 -/ grind
    --> ⊢ G j (x ∘ ⇑(swap a b)) = -G ((swap a b) j) x
    simp only [G]; rw [← an a b e1 e2 e sb]; congr 1; funext k; simp only [Function.comp]; congr 1; clear * - e1 e2; /-> k : Fin n  ⊢ (swap a b) ((swap i j) k) = (swap i ((swap a b) j)) ((swap a b) k) -/ grind
  have D x : den E Ψ x = ∑ j, c j^2*den E (G j) x := by
    have a : Ψ x^2 = _ := sq_disj (G · x) (fun j k a b => dj x j k (subset_tsupport _ a) (subset_tsupport _ b)) c
    --> a : Ψ x ^ 2 = ∑ j, c j ^ 2 * G j x ^ 2
    have b l k : Dd Ψ l k x^2 = ∑ j, c j^2*Dd (G j) l k x^2 := by
      rw [← sq_disj (fun j => Dd (G j) l k x) fun j m a b => dj x j m (support_fderiv_subset ℝ fun z => a (by simp [Dd,z])) (support_fderiv_subset ℝ fun z => b (by simp [Dd,z]))]
      --> ⊢ Dd Ψ l k x ^ 2 = (∑ j, c j * Dd (G j) l k x) ^ 2
      congr 1; /-> ⊢ Dd Ψ l k x = ∑ j, c j * Dd (G j) l k x -/ exact (line_d TP.1 _ _).unique (HasDerivAt.fun_sum fun j _ => (line_d (T j).1 _ _).const_mul _)
    have g : ∑ l, gr Ψ l x = ∑ j, c j^2*∑ l, gr (G j) l x := by
      simp only [gr,b,mul_sum]; /-> ⊢ ∑ l, ∑ x_1, ∑ j, c j ^ 2 * Dd (G j) l x_1 x ^ 2 = ∑ j, ∑ x_1, ∑ i, c j ^ 2 * Dd (G j) x_1 i x ^ 2 -/ exact (sum_congr rfl fun _ _ => sum_comm).trans sum_comm
    rw [den,g,a,mul_sum,mul_sum,← sum_add_distrib]; /-> ⊢ ∑ x_1, (1 / 2 * (c x_1 ^ 2 * ∑ l, gr (G x_1) l x) + (Cl x - E) * (c x_1 ^ 2 * G x_1 x ^ 2)) = ∑ j, c j ^ 2 * den E (G j) x -/ exact sum_congr rfl fun j _ => by unfold den; /-> j : Fin n;  x✝ : j ∈ univ  ⊢ 1 / 2 * (c j ^ 2 * ∑ l, gr (G j) l x) + (Cl x - E) * (c j ^ 2 * G j x ^ 2) = c j ^ 2 * (1 / 2 * ∑ i, gr (G j) i x + (Cl x - E) * G j x ^ 2) -/ ring
  have := L Ψ TP AP
  --> this : 0 ≤ ∫ (x : Cfg n), den E Ψ x
  simp only [D] at this
  --> this : 0 ≤ ∫ (x : Cfg n), ∑ j, c j ^ 2 * den E (G j) x
  rw [(hi_sum univ fun j _ => HI.mul ⟨(T j).di E,(perm_den h _ E).2⟩ (c j^2)).2,← sum_mul] at this
  --> this : 0 ≤ (∑ i, c i ^ 2) * ∫ (x : Cfg n), den E F x
  exact nonneg_of_mul_nonneg_right this (sum_pos' (fun _ _ => sq_nonneg _) ⟨i,mem_univ _,by simp [c]⟩)
lemma Low.hvz {s : Fin (n+1) → Prop} {E} (L : Low s E) (i : Fin (n+1)) : Low (fun j => s (i.succAbove j)) E := by
  intro Φ h an
  --> Φ : Cfg n → ℝ;  h : Test Φ;  an : Anti (fun j => s (i.succAbove j)) Φ  ⊢ 0 ≤ ∫ (x : Cfg n), den E Φ x
  obtain ⟨R,R0,hR⟩ := cs_iff.1 h.2
  --> R : ℝ;  R0 : 0 ≤ R;  hR : ∀ (x : Cfg n), Φ x ≠ 0 → ‖x‖ ≤ R
  refine le_of_forall_pos_le_add fun ε e0 => ?_
  --> ε : ℝ;  e0 : 0 < ε  ⊢ 0 ≤ (∫ (x : Cfg n), den E Φ x) + ε
  obtain ⟨δ,d0,hd⟩ := exists_pos_mul_lt e0 ((n+1/2)*∫ x, Φ x^2)
  --> δ : ℝ;  d0 : 0 < δ;  hd : ((↑n + 1 / 2) * ∫ (x : Cfg n), Φ x ^ 2) * δ < ε
  obtain ⟨g,N,T,tg,hN,hT,N0,TN,far⟩ := far_test d0 (R+1+1/δ)
  --> g : Space → ℝ;  N T : ℝ;  tg : Test g;  hN : HI (fun y => g y ^ 2) N;  hT : HI (gr1 g) T;  N0 : 0 < N
  --> TN : T ≤ δ * N;  far : ∀ (y : Space), g y ≠ 0 → R + 1 + 1 / δ ≤ ‖y‖
  obtain ⟨r,r0,hr⟩ := cs_iff.1 tg.2
  --> r : ℝ;  r0 : 0 ≤ r;  hr : ∀ (x : Space), g x ≠ 0 → ‖x‖ ≤ r
  have d1 : 0 < 1/δ := by positivity
  let F (x : Cfg (n+1)) := g (x i)*Φ fun j => x (i.succAbove j)
  have sm {x} (k : Φ x ≠ 0) (j) : ‖x j‖ ≤ R := (norm_le_pi_norm x j).trans (hR x k)
  have TF : Test F := by
    have := tg.1; have := h.1
    --> this✝ : ContDiff ℝ (↑⊤) g;  this : ContDiff ℝ (↑⊤) Φ
    refine ⟨by fun_prop,cs_iff.2 ⟨R+r,by positivity,fun x k => ?_⟩⟩
    --> x : Cfg (n + 1);  k : F x ≠ 0  ⊢ ‖x‖ ≤ R + r
    rw [pi_norm_le_iff_of_nonneg (by positivity),Fin.forall_iff_succAbove i]
    --> ⊢ ‖x i‖ ≤ R + r ∧ ∀ (i_1 : Fin n), ‖x (i.succAbove i_1)‖ ≤ R + r
    exact ⟨by linarith [hr _ (left_ne_zero_of_mul k)],fun j => by linarith [sm (right_ne_zero_of_mul k) j]⟩
  have p := L.part TF i (by
    --> ⊢ ∀ (a b : Fin (n + 1)), a ≠ i → b ≠ i → a ≠ b → (s a ↔ s b) → ∀ (x : Fin (n + 1) → Space), F (x ∘ ⇑(Equiv.swap a b)) = -F x
    intro a b ha hb e sb x
    --> a b : Fin (n + 1);  ha : a ≠ i;  hb : b ≠ i;  e : a ≠ b;  sb : s a ↔ s b;  x : Fin (n + 1) → Space
    simp only [F,Function.comp,Equiv.swap_apply_of_ne_of_ne ha.symm hb.symm]
    --> ⊢ (g (x i) * Φ fun j => x ((Equiv.swap a b) (i.succAbove j))) = -(g (x i) * Φ fun j => x (i.succAbove j))
    obtain ⟨a,rfl⟩ := Fin.exists_succAbove_eq ha; obtain ⟨b,rfl⟩ := Fin.exists_succAbove_eq hb
    --> a : Fin n;  ha : i.succAbove a ≠ i;  b : Fin n;  hb : i.succAbove b ≠ i
    --> e : i.succAbove a ≠ i.succAbove b;  sb : s (i.succAbove a) ↔ s (i.succAbove b)
    --> ⊢ (g (x i) * Φ fun j => x ((Equiv.swap (i.succAbove a) (i.succAbove b)) (i.succAbove j))) = …
    rw [← mul_neg,← an a b (by simpa using e) sb]; simp only [Fin.succAbove_right_injective.swap_apply,Function.comp_def]) (by
    --> ⊢ ∀ (j : Fin (n + 1)), j ≠ i → ∀ (x : Cfg (n + 1)), F x ≠ 0 → ‖x j‖ + 1 ≤ ‖x i‖
    intro a ha x k; obtain ⟨a,rfl⟩ := Fin.exists_succAbove_eq ha
    --> x : Cfg (n + 1);  k : F x ≠ 0;  a : Fin n;  ha : i.succAbove a ≠ i  ⊢ ‖x (i.succAbove a)‖ + 1 ≤ ‖x i‖
    linarith [far _ (left_ne_zero_of_mul k),sm (right_ne_zero_of_mul k) a])
  --> p : 0 ≤ ∫ (x : Cfg (n + 1)), den E F x
  have pr {f : Space → ℝ} {k : Cfg n → ℝ} {a b} (u : HI f a) (v : HI k b) : HI (fun p : Space × Cfg n => f p.1*k p.2) (a*b) := ⟨u.1.mul_prod v.1,(integral_prod_mul f k).trans (by rw [u.2,v.2])⟩
  have q := HI.le ⟨(ins_int i).2 (TF.di E),(ins_eq i _).symm⟩ ((pr ((hT.mul (1/2)).add (hN.mul (n*δ))) (hi h.cc.sq.int)).add (pr hN (hi (h.di E)))) (by
    --> ⊢ ∀ (x : Space × Cfg n), den E F (ins i x.1 x.2) ≤ (1 / 2 * gr1 g x.1 + ↑n * δ * g x.1 ^ 2) * Φ x.2 ^ 2 + g x.1 ^ 2 * den E Φ x.2
    rintro ⟨y,x⟩
    --> y : Space;  x : Cfg n
    --> ⊢ den E F (ins i (y, x).1 (y, x).2) ≤ (1 / 2 * gr1 g (y, x).1 + ↑n * δ * g (y, x).1 ^ 2) * Φ (y, x).2 ^ 2 + g (y, x).1 ^ 2 * den E Φ (y, x).2
    simp only [den_ins TF,gr_s1 TF]; simp only [F,ins_same,ins_above]
    --> ⊢ gr1 (fun y => g y * Φ fun j => x j) y / 2 + (Vn y + Wr y x) * (g y * Φ fun j => x j) ^ 2 + den E (fun x => g y * Φ fun j => x j) x ≤ (1 / 2 * gr1 g y + ↑n * δ * g y ^ 2) * Φ x ^ 2 + g y ^ 2 * den E Φ x
    have a : gr1 (fun y => g y*Φ x) y = Φ x^2*gr1 g y := by simp [gr1,fderiv_mul_const (tg.1.differentiable (by simp) y),mul_pow,mul_sum]
    have b : den E (fun x => g y*Φ x) x = g y^2*den E Φ x := by simp [den,gr,Dd,fderiv_const_mul (h.1.differentiable (by simp) x),mul_pow,← mul_sum]; /-> ⊢ 2⁻¹ * (g y ^ 2 * ∑ i, ∑ i_1, (fderiv ℝ Φ x) (Pi.single i (ek i_1)) ^ 2) + (Cl x - E) * (g y ^ 2 * Φ x ^ 2) = g y ^ 2 * (2⁻¹ * ∑ i, ∑ k, (fderiv ℝ Φ x) (Pi.single i (ek k)) ^ 2 + (Cl x - E) * Φ x ^ 2) -/ ring
    have c : (Vn y+Wr y x)*(g y*Φ x)^2 ≤ n*δ*(g y*Φ x)^2 := by
      by_cases k : g y*Φ x = 0
      --> k : g y * Φ x = 0
      · simp [k]
      --> k : ¬g y * Φ x = 0
      refine mul_le_mul_of_nonneg_right ?_ (sq_nonneg _)
      --> ⊢ Vn y + Wr y x ≤ ↑n * δ
      have : Wr y x ≤ ∑ j : Fin n, δ := sum_le_sum fun j _ => by
        --> j : Fin n;  x✝ : j ∈ univ  ⊢ 1 / ‖x j - y‖ ≤ δ
        have : 1/δ ≤ ‖x j-y‖ := by rw [norm_sub_rev]; /-> ⊢ 1 / δ ≤ ‖y - x j‖ -/ linarith [far _ (left_ne_zero_of_mul k),sm (right_ne_zero_of_mul k) j,norm_sub_norm_le y (x j)]
        simpa using one_div_le_one_div_of_le d1 this
      have v : 0 ≤ -Vn y := by simp only [Vn,neg_mul,neg_add,neg_neg]; /-> ⊢ 0 ≤ 6 * (1 / ‖y - !₂[0, 0, -1.274]‖) + 6 * (1 / ‖y - !₂[0, 0, 1.274]‖) -/ positivity
      simp at this; /-> this : Wr y x ≤ ↑n * δ -/ linarith
    rw [a,b]; /-> ⊢ Φ x ^ 2 * gr1 g y / 2 + … + g y ^ 2 * den E Φ x ≤ … -/ linarith)
  --> q : ∫ (x : Cfg (n + 1)), den E F x ≤ ((1 / 2 * T + ↑n * δ * N) * ∫ (x : Cfg n), Φ x ^ 2) + N * ∫ (x : Cfg n), den E Φ x
  refine le_of_mul_le_mul_left ?_ N0
  --> ⊢ N * 0 ≤ N * ((∫ (x : Cfg n), den E Φ x) + ε)
  linear_combination p+q+N*hd.le+((∫ x, Φ x^2)/2)*TN
lemma Anti.s2 {s} {ψ : Cfg (n+1) → ℝ} (an : Anti s ψ) (i : Fin (n+1)) (y) : Anti (fun j => s (i.succAbove j)) fun x => ψ (ins i y x) := by
  intro a b e sb x
  --> a b : Fin n;  e : a ≠ b;  sb : (fun j => s (i.succAbove j)) a ↔ (fun j => s (i.succAbove j)) b
  --> x : Fin n → Space  ⊢ (fun x => ψ (ins i y x)) (x ∘ ⇑(Equiv.swap a b)) = -(fun x => ψ (ins i y x)) x
  rw [← an (i.succAbove a) (i.succAbove b) (by simpa) sb]; refine congrArg ψ ?_
  --> ⊢ ins i y (x ∘ ⇑(Equiv.swap a b)) = ins i y x ∘ ⇑(Equiv.swap (i.succAbove a) (i.succAbove b))
  rw [funext_iff,Fin.forall_iff_succAbove i]
  --> ⊢ ins i y (x ∘ ⇑(Equiv.swap a b)) i = (ins i y x ∘ …) i ∧ ∀ (i_1 : Fin n), ins i y (x ∘ ⇑(Equiv.swap a b)) (i.succAbove i_1) = (ins i y x ∘ ⇑(Equiv.swap (i.succAbove a) (i.succAbove b))) (i.succAbove i_1)
  simp [Fin.succAbove_right_injective.swap_apply,Equiv.swap_apply_of_ne_of_ne]
lemma ustep {ψ : Cfg (n+1) → ℝ} (h : Test ψ) {E} {G U : Space → ℝ} (cG : Continuous G) (cU : Continuous U) (G0 : ∀ y, 0 ≤ G y) (i)
    (k : ∀ y, 0 ≤ ∫ x, den E (fun x => ψ (ins i y x)) x+(Wr y x-U y)*ψ (ins i y x)^2) :
    ∃ a, HI (fun x => G (x i)*(den E ψ x-gr ψ i x/2-(Vn (x i)+U (x i))*ψ x^2)) a ∧ 0 ≤ a := by
  have c : Continuous fun x : Cfg (n+1) => G (x i) := by fun_prop
  have I : Integrable fun x => G (x i)*(den E ψ x-gr ψ i x/2-(Vn (x i)+U (x i))*ψ x^2) :=
    ((((((hi_sum univ fun j _ => hi (h.gi j c)).sub (hi (h.gi i c))).mul (1/2)).add (hi (good_Cl.mul c _ h.cc.sq))).sub (hi (((good_Vi i).add (good_c (W := fun x : Cfg (n+1) => U (x i)+E) (by fun_prop))).mul c _ h.cc.sq))).cv (fun x => by simp only [den,← mul_sum]; ring) rfl).1
  refine ⟨_,hi I,?_⟩
  --> ⊢ 0 ≤ ∫ (x : Cfg (n + 1)), G (x i) * (den E ψ x - gr ψ i x / 2 - (Vn (x i) + U (x i)) * ψ x ^ 2)
  rw [fub2 i I]; refine integral_nonneg fun y => ?_
  --> y : Space
  --> ⊢ 0 y ≤ ∫ (x : Cfg n), G (ins i y x i) * (den E ψ (ins i y x) - gr ψ i (ins i y x) / 2 - (Vn (ins i y x i) + U (ins i y x i)) * ψ (ins i y x) ^ 2)
  simp only [ins_same,integral_const_mul,den_ins h]
  --> ⊢ 0 y ≤ G y * ∫ (a : Cfg n), gr ψ i (ins i y a) / 2 + (Vn y + Wr y a) * ψ (ins i y a) ^ 2 + den E (fun x => ψ (ins i y x)) a - gr ψ i (ins i y a) / 2 - (Vn y + U y) * ψ (ins i y a) ^ 2
  exact mul_nonneg (G0 y) ((k y).trans_eq (integral_congr_ae (.of_forall fun x => by ring)))
def Nice (G L : Space → ℝ) := ContDiff ℝ (⊤:ℕ∞) G ∧ ∃ g h : Fin 3 → Space → ℝ, (∀ k, ContDiff ℝ (⊤:ℕ∞) (g k)) ∧
  (∀ k y, HasDerivAt (fun t : ℝ => G (y+t•ek k)) (g k y) 0) ∧ (∀ k y, HasDerivAt (fun t : ℝ => g k (y+t•ek k)) (h k y) 0) ∧ (∀ y, L y = ∑ k, h k y) ∧ (∃ C, ∀ y, G y ≤ C) ∧ ∀ k, ∃ C, ∀ y, |g k y| ≤ C
lemma Low.stat {s : Fin n → Prop} {E} (lo : Low s E) {G L} (N : Nice G L) {δ : ℝ} (d0 : 0 < δ) : ∃ M > 0, ∀ ψ, Test ψ → Anti s ψ →
    ∃ a, HI (fun x => ∑ i, (G (x i)*den E ψ x-L (x i)*ψ x^2/4)) a ∧ a ≤ M*(∫ x, den E ψ x)+δ*∫ x, ψ x^2 := by
  obtain ⟨sG,g,h,sg,dG,dg,hL,⟨C,hC⟩,hD⟩ := N
  --> sG : ContDiff ℝ (↑⊤) G;  g h : Fin 3 → Space → ℝ;  sg : ∀ (k : Fin 3), ContDiff ℝ (↑⊤) (g k)
  --> dG : ∀ (k : Fin 3) (y : Space), HasDerivAt (fun t => G (y + t • ek k)) (g k y) 0
  --> dg : ∀ (k : Fin 3) (y : Space), HasDerivAt (fun t => g k (y + t • ek k)) (h k y) 0
  --> hL : ∀ (y : Space), L y = ∑ k, h k y;  hD : ∀ (k : Fin 3), ∃ C, ∀ (y : Space), |g k y| ≤ C;  C : ℝ
  --> hC : ∀ (y : Space), G y ≤ C
  choose D hD using hD
  --> D : Fin 3 → ℝ;  hD : ∀ (k : Fin 3) (y : Space), |g k y| ≤ D k
  obtain ⟨m,m0,hm⟩ := exists_pos_mul_lt d0 (∑ i : Fin n, ∑ k, D k^2/8)
  --> m : ℝ;  m0 : 0 < m;  hm : (∑ i, ∑ k, D k ^ 2 / 8) * m < δ
  let M := |∑ i : Fin n, C|+1/m
  refine ⟨M,by positivity,fun ψ T an => ?_⟩
  --> ψ : Cfg n → ℝ;  T : Test ψ;  an : Anti s ψ
  let F (x : Cfg n) := M-∑ i, G (x i)
  have Fm x : 1/m ≤ F x := by have := (sum_le_sum fun i (_ : i ∈ univ) => hC (x i)).trans (le_abs_self _); simp only [F,M]; /-> this : ∑ i, G (x i) ≤ |∑ i, C|  ⊢ 1 / m ≤ |∑ i, C| + 1 / m - ∑ i, G (x i) -/ linarith
  have F0 x : 0 < F x := lt_of_lt_of_le (by positivity) (Fm x)
  let Φ x := √(F x)*ψ x
  have TP : Test Φ := ⟨(ContDiff.sqrt (by fun_prop) fun x => (F0 x).ne').mul T.1,T.2.mul_left⟩
  have p := lo Φ TP fun i j e sb x => by
    --> i j : Fin n;  e : i ≠ j;  sb : s i ↔ s j;  x : Fin n → Space  ⊢ Φ (x ∘ ⇑(Equiv.swap i j)) = -Φ x
    simp only [Φ,F,an i j e sb,Function.comp,Equiv.sum_comp (Equiv.swap i j) fun i => G (x i),mul_neg]
  --> p : 0 ≤ ∫ (x : Cfg n), den E Φ x
  have dP i k x : Dd Φ i k x = -g k (x i)/(2*√(F x))*ψ x+√(F x)*Dd ψ i k x := by
    have a j : HasDerivAt (fun t : ℝ => G ((x+t•(Pi.single i (ek k):Cfg n)) j)) (if j=i then g k (x i) else 0) 0 := by
      by_cases e : j=i
      --> e : j = i
      · simpa [e] using dG k (x i)
      --> e : ¬j = i
      · simpa [e] using hasDerivAt_const (0:ℝ) (G (x j))
    refine ((line_d TP.1 _ _).unique ((((HasDerivAt.fun_sum (u := univ) fun j _ => a j).const_sub M).sqrt (F0 _).ne').fun_mul (line_d T.1 x (Pi.single i (ek k))))).trans ?_
    --> ⊢ (-∑ i_1, if i_1 = i then g k (x i) else 0) / (2 * √(M - ∑ i_1, G ((x + 0 • Pi.single i (ek k)) i_1))) * ψ (x + 0 • Pi.single i (ek k)) + √(M - ∑ i_1, G ((x + 0 • Pi.single i (ek k)) i_1)) * (fderiv ℝ ψ x) (Pi.single i (ek k)) = …
    simp [F,Dd]
  have ib i k : HI (fun x => h k (x i)*ψ x^2+2*g k (x i)*ψ x*Dd ψ i k x) 0 := by
    have U : Test fun x => g k (x i)*ψ x*ψ x := ⟨by have := T.1; have := sg k; fun_prop,T.2.mul_left⟩
    refine (hi (U.d (Pi.single i (ek k))).int).cv (fun x => ?_) ?_
    --> x : Cfg n  ⊢ … = (fderiv ℝ (fun x => g k (x i) * ψ x * ψ x) x) (Pi.single i (ek k))
    · have a := line_d U.1 x (Pi.single i (ek k)); have b := line_d T.1 x (Pi.single i (ek k))
      --> a : HasDerivAt (fun t => g k ((x + t • Pi.single i (ek k)) i) * ψ (x + t • Pi.single i (ek k)) * ψ (x + t • Pi.single i (ek k))) ((fderiv ℝ (fun x => g k (x i) * ψ x * ψ x) x) (Pi.single i (ek k))) 0
      --> b : HasDerivAt (fun t => ψ (x + t • Pi.single i (ek k))) ((fderiv ℝ ψ x) (Pi.single i (ek k))) 0
      simp only [Pi.add_apply,Pi.smul_apply,Pi.single_eq_same] at a
      --> a : HasDerivAt (fun t => g k (x i + t • ek k) * ψ (x + t • Pi.single i (ek k)) * ψ (x + t • Pi.single i (ek k))) … 0
      rw [a.unique (((dg k (x i)).fun_mul b).fun_mul b)]; simp [Dd]; /-> ⊢ h k (x i) * ψ x ^ 2 + 2 * g k (x i) * ψ x * (fderiv ℝ ψ x) (Pi.single i (ek k)) = (h k (x i) * ψ x + g k (x i) * (fderiv ℝ ψ x) (Pi.single i (ek k))) * ψ x + g k (x i) * ψ x * (fderiv ℝ ψ x) (Pi.single i (ek k)) -/ ring
    --> ⊢ 0 = ∫ (x : Cfg n), (fderiv ℝ (fun x => g k (x i) * ψ x * ψ x) x) (Pi.single i (ek k))
    · have := integral_mul_fderiv_eq_neg_fderiv_mul_of_integrable (μ := volume) (f := fun _ : Cfg n => (1:ℝ)) (g := fun x => g k (x i)*ψ x*ψ x) (v := Pi.single i (ek k)) (by simp) ((U.d _).int.const_mul 1) (U.cc.int.const_mul 1) (by simp) (fun x _ => U.1.differentiable (by simp) x)
      --> this : ∫ (x : Cfg n), 1 * (fderiv ℝ (fun x => g k (x i) * ψ x * ψ x) x) (Pi.single i (ek k)) = -∫ (x : Cfg n), (fderiv ℝ (fun x => 1) x) (Pi.single i (ek k)) * (g k (x i) * ψ x * ψ x)
      simpa using this.symm
  let R (x : Cfg n) := ∑ i, ∑ k, g k (x i)^2/8*(1/F x)
  have cR : Continuous R := by
    have := sG.continuous; have := fun k => (sg k).continuous
    --> this✝ : Continuous G;  this : ∀ (k : Fin 3), Continuous (g k)
    have : Continuous F := by fun_prop
    simp only [R]; /-> ⊢ Continuous fun x => ∑ i, ∑ k, g k (x i) ^ 2 / 8 * (1 / F x) -/ fun_prop (disch := exact fun x => (F0 x).ne')
  have iR := hi (T.cc.sq.mul cR).int
  --> iR : HI (fun x => R x * ψ x ^ 2) (∫ (x : Cfg n), R x * ψ x ^ 2)
  have r := iR.le ((hi T.cc.sq.int).mul δ) fun x => by
    --> x : Cfg n  ⊢ R x * ψ x ^ 2 ≤ δ * ψ x ^ 2
    refine mul_le_mul_of_nonneg_right (le_trans ?_ hm.le) (sq_nonneg _)
    --> ⊢ R x ≤ (∑ i, ∑ k, D k ^ 2 / 8) * m
    simp only [R,sum_mul]; refine sum_le_sum fun i _ => sum_le_sum fun k _ => ?_
    --> i : Fin n;  x✝¹ : i ∈ univ;  k : Fin 3;  x✝ : k ∈ univ
    --> ⊢ g k (x i) ^ 2 / 8 * (1 / F x) ≤ D k ^ 2 / 8 * m
    have := F0 x; rw [← sq_abs]; gcongr; exact hD _ _; /-> this : 0 < F x  ⊢ 1 / F x ≤ m -/ exact (one_div_le this m0).2 (Fm x)
  --> r : ∫ (x : Cfg n), R x * ψ x ^ 2 ≤ δ * ∫ (x : Cfg n), ψ x ^ 2
  refine ⟨_,(((((hi (T.di E)).mul M).sub (hi (TP.di E))).add iR).sub (hi_sum univ fun i _ => hi_sum univ fun k _ => (ib i k).mul (1/4))).cv (fun x => ?_) rfl,by simp only [mul_zero,sum_const_zero]; /-> ⊢ (((M * ∫ (x : Cfg n), den E ψ x) - ∫ (x : Cfg n), den E Φ x) + ∫ (x : Cfg n), R x * ψ x ^ 2) - 0 ≤ … -/ linarith⟩
  --> x : Cfg n
  --> ⊢ … = M * den E ψ x - den E Φ x + R x * ψ x ^ 2 - ∑ i, ∑ i_1, 1 / 4 * (h i_1 (x i) * ψ x ^ 2 + 2 * g i_1 (x i) * ψ x * Dd ψ i i_1 x)
  have e i k : Dd Φ i k x^2 = F x*Dd ψ i k x^2+2*(g k (x i)^2/8*(1/F x))*ψ x^2-1/2*(2*g k (x i)*ψ x*Dd ψ i k x) := by
    rw [dP]; have := sqrt_pos.2 (F0 x); have e := sq_sqrt (F0 x).le
    --> this : 0 < √(F x);  e : √(F x) ^ 2 = F x
    --> ⊢ (-g k (x i) / (2 * √(F x)) * ψ x + √(F x) * Dd ψ i k x) ^ 2 = …
    generalize √(F x) = t at this e ⊢; rw [← e]; field_simp; /-> t : ℝ;  this : 0 < t;  e : t ^ 2 = F x  ⊢ (-(g k (x i) * ψ x) + 2 * t ^ 2 * Dd ψ i k x) ^ 2 * 8 = 2 ^ 2 * (t ^ 4 * Dd ψ i k x ^ 2 * 8 + g k (x i) ^ 2 * 2 * ψ x ^ 2 - g k (x i) * t ^ 2 * ψ x * Dd ψ i k x * 8) -/ ring
  have e2 : Φ x^2 = F x*ψ x^2 := by simp only [Φ,mul_pow,sq_sqrt (F0 x).le]
  rw [sum_sub_distrib,← sum_mul,← sum_div,← sum_mul]
  --> ⊢ (∑ i, G (x i)) * den E ψ x - (∑ i, L (x i)) * ψ x ^ 2 / 4 = …
  simp only [den,gr,e,e2,hL,R,sum_add_distrib,sum_sub_distrib,← mul_sum,← sum_mul]
  simp only [F]; ring
end
end
noncomputable section
open MeasureTheory Finset Real Numerics Filter Topology
set_option maxHeartbeats 1000000
def q2 (x y : Fin 3 → ℝ) := ∑ k, (x k-y k)^2
lemma q2_norm (x y : Space) : ‖x-y‖^2 = q2 x y := by simp [q2,EuclideanSpace.norm_sq_eq]
lemma q2_comm (x y) : q2 x y = q2 y x := sum_congr rfl fun _ _ => by ring
def ga (a : ℝ) (C : Fin 3 → ℝ) (x : Space) := exp (-a*q2 x C)
def ovl (a b d : ℝ) := gv (a+b)*exp (-(a*b/(a+b))*d)
lemma gv_pos {p} (h : 0 < p) : 0 < gv p := by unfold gv; positivity
lemma gauss1 {p : ℝ} (h : 0 < p) (c a b d : ℝ) : HI (fun t : ℝ => (a+b*(t-c)+d*(t-c)^2)*exp (-p*(t-c)^2)) ((a+d/(2*p))*√(π/p)) := by
  have i0 := integrable_exp_neg_mul_sq h
  --> i0 : Integrable (fun x => rexp (-p * x ^ 2)) volume
  have i1 := integrable_mul_exp_neg_mul_sq h
  --> i1 : Integrable (fun x => x * rexp (-p * x ^ 2)) volume
  have i2 : Integrable fun t : ℝ => t^2*exp (-p*t^2) := by simpa using integrable_rpow_mul_exp_neg_mul_sq h (s := 2) (by norm_num)
  have z : HI (fun t : ℝ => b*(t*exp (-p*t^2))+d*(t^2*exp (-p*t^2))-d/(2*p)*exp (-p*t^2)) 0 := by
    have I := ((i1.const_mul b).add (i2.const_mul d)).sub (i0.const_mul (d/(2*p)))
    --> I : Integrable (((fun x => b * (x * rexp (-p * x ^ 2))) + fun x => d * (x ^ 2 * rexp (-p * x ^ 2))) - fun x => d / (2 * p) * rexp (-p * x ^ 2)) volume
    refine ⟨I,integral_eq_zero_of_hasDerivAt_of_integrable (fun t => ?_) I ((i0.const_mul (-b/(2*p))).add (i1.const_mul (-d/(2*p))))⟩
    --> t : ℝ
    --> ⊢ HasDerivAt ((fun x => -b / (2 * p) * rexp (-p * x ^ 2)) + fun x => -d / (2 * p) * (x * rexp (-p * x ^ 2))) (… - d / (2 * p) * rexp (-p * t ^ 2)) t
    have e := ((hasDerivAt_pow 2 t).const_mul (-p)).exp
    --> e : HasDerivAt (fun x => rexp (-p * x ^ 2)) (rexp (-p * t ^ 2) * (-p * (↑2 * t ^ (2 - 1)))) t
    refine ((e.const_mul _).add (((hasDerivAt_id' t).fun_mul e).const_mul _)).congr_deriv ?_
    --> ⊢ -b / (2 * p) * (rexp (-p * t ^ 2) * (-p * (↑2 * t ^ (2 - 1)))) + -d / (2 * p) * (1 * rexp (-p * t ^ 2) + t * (rexp (-p * t ^ 2) * (-p * (↑2 * t ^ (2 - 1))))) = … - d / (2 * p) * rexp (-p * t ^ 2)
    simp; field_simp; /-> ⊢ b * 2 * p * t + -(d * (1 + -(2 * p * t ^ 2))) = 2 * p * t * (b + t * d) - d -/ ring
  have : HI (fun t : ℝ => (a+b*t+d*t^2)*exp (-p*t^2)) ((a+d/(2*p))*√(π/p)) := (z.add (HI.mul ⟨i0,integral_gaussian p⟩ (a+d/(2*p)))).cv (fun _ => by ring) (by ring)
  exact ⟨this.1.comp_sub_right c,(integral_sub_right_eq_self (fun t : ℝ => (a+b*t+d*t^2)*exp (-p*t^2)) c).trans this.2⟩
lemma hi_pi {X : Type} [MeasureSpace X] [SigmaFinite (volume : Measure X)] {n} {f : Fin n → X → ℝ} {a : Fin n → ℝ} (h : ∀ k, HI (f k) (a k)) : HI (fun x : Fin n → X => ∏ k, f k (x k)) (∏ k, a k) := …  -- left out, as it's much like another proof
lemma HI.mp {X Y : Type} [MeasureSpace X] [MeasureSpace Y] {f : Y → ℝ} {a} (h : HI f a) {g : X → Y} (m : MeasurePreserving g) : HI (fun x => f (g x)) a := …  -- left out, as it's much like another proof
lemma HI.pr {X Y : Type} [MeasureSpace X] [MeasureSpace Y] [SigmaFinite (volume : Measure X)] [SigmaFinite (volume : Measure Y)] {f : X → ℝ} {k : Y → ℝ} {a b} (u : HI f a) (v : HI k b) : HI (fun p : X × Y => f p.1*k p.2) (a*b) := ⟨u.1.mul_prod v.1,(integral_prod_mul f k).trans (by rw [u.2,v.2])⟩
lemma gauss3 {p : ℝ} (h : 0 < p) (C : Fin 3 → ℝ) (k) (a b d : ℝ) : HI (fun x : Space => (a+b*(x k-C k)+d*(x k-C k)^2)*ga p C x) ((a+d/(2*p))*gv p) := by
  have this (j) : HI (fun t : ℝ => (if j=k then a+b*(t-C j)+d*(t-C j)^2 else 1)*exp (-p*(t-C j)^2)) ((if j=k then a+d/(2*p) else 1)*√(π/p)) := by
    split_ifs; exact gauss1 h _ _ _ _; /-> h✝ : ¬j = k  ⊢ HI (fun t => 1 * rexp (-p * (t - C j) ^ 2)) (1 * √(π / p)) -/ simpa using gauss1 h (C j) 1 0 0
  refine ((hi_pi this).mp (PiLp.volume_preserving_ofLp (Fin 3))).cv (fun x => ?_) ?_
  --> x : WithLp 2 (Fin 3 → ℝ)
  --> ⊢ … = ∏ k_1, (if k_1 = k then a + b * (x.ofLp k_1 - C k_1) + d * (x.ofLp k_1 - C k_1) ^ 2 else 1) * rexp (-p * (x.ofLp k_1 - C k_1) ^ 2)
  · rw [prod_mul_distrib,ga,q2,mul_sum,exp_sum]; /-> ⊢ … * ∏ x_1, rexp (-p * (x.ofLp x_1 - C x_1) ^ 2) = (∏ x_1, if x_1 = k then a + b * (x.ofLp x_1 - C x_1) + d * (x.ofLp x_1 - C x_1) ^ 2 else 1) * ∏ x_1, rexp (-p * (x.ofLp x_1 - C x_1) ^ 2) -/ simp
  --> ⊢ (a + d / (2 * p)) * gv p = ∏ k_1, (if k_1 = k then a + d / (2 * p) else 1) * √(π / p)
  · rw [prod_mul_distrib]; /-> ⊢ (a + d / (2 * p)) * gv p = (∏ x, if x = k then a + d / (2 * p) else 1) * ∏ x, √(π / p) -/ simp [gv,div_pow]
lemma ga_mul {a b : ℝ} (h : 0 < a+b) (A B x) : ga a A x*ga b B x = exp (-(a*b/(a+b))*q2 A B)*ga (a+b) (fun k => (a*A k+b*B k)/(a+b)) x := by
  simp only [ga,← exp_add,q2,Fin.sum_univ_three]; congr 1; field_simp; /-> ⊢ (-(a * ((x.ofLp 0 - A 0) ^ 2 + (x.ofLp 1 - A 1) ^ 2 + (x.ofLp 2 - A 2) ^ 2)) + -(b * ((x.ofLp 0 - B 0) ^ 2 + (x.ofLp 1 - B 1) ^ 2 + (x.ofLp 2 - B 2) ^ 2))) * (a + b) = -(a * b * ((A 0 - B 0) ^ 2 + (A 1 - B 1) ^ 2 + (A 2 - B 2) ^ 2)) + -((x.ofLp 0 * (a + b) - (a * A 0 + b * B 0)) ^ 2 + (x.ofLp 1 * (a + b) - (a * A 1 + b * B 1)) ^ 2 + (x.ofLp 2 * (a + b) - (a * A 2 + b * B 2)) ^ 2) -/ ring
lemma gg2 {a b : ℝ} (h : 0 < a+b) (A B : Fin 3 → ℝ) (k) (u m v n : ℝ) : HI (fun x : Space => (u+m*(x k-A k))*(v+n*(x k-B k))*(ga a A x*ga b B x))
    (ovl a b (q2 A B)*((u+m*b/(a+b)*(B k-A k))*(v-n*a/(a+b)*(B k-A k))+m*n/(2*(a+b)))) := by
  refine ((gauss3 h (fun k => (a*A k+b*B k)/(a+b)) k ((u+m*b/(a+b)*(B k-A k))*(v-n*a/(a+b)*(B k-A k))) ((u+m*b/(a+b)*(B k-A k))*n+m*(v-n*a/(a+b)*(B k-A k))) (m*n)).mul (exp (-(a*b/(a+b))*q2 A B))).cv (fun x => ?_) (by unfold ovl; /-> ⊢ gv (a + b) * rexp (-(a * b / (a + b)) * q2 A B) * … = rexp (-(a * b / (a + b)) * q2 A B) * (((u + m * b / (a + b) * (B k - A k)) * (v - n * a / (a + b) * (B k - A k)) + m * n / (2 * (a + b))) * gv (a + b)) -/ ring)
  --> x : Space
  --> ⊢ … = rexp (-(a * b / (a + b)) * q2 A B) * ((… + ((u + m * b / (a + b) * (B k - A k)) * n + m * (v - n * a / (a + b) * (B k - A k))) * (x.ofLp k - (a * A k + b * B k) / (a + b)) + m * n * (x.ofLp k - (a * A k + b * B k) / (a + b)) ^ 2) * ga (a + b) (fun k => (a * A k + b * B k) / (a + b)) x)
  rw [ga_mul h]; generalize ga _ _ _ = G; generalize exp _ = E; field_simp; /-> G E : ℝ  ⊢ … * E * G * (a + b) ^ 2 = E * G * ((u * (a + b) + m * b * (B k - A k)) * (v * (a + b) - n * a * (B k - A k)) + (n * (u * (a + b) + m * b * (B k - A k)) + m * (v * (a + b) - n * a * (B k - A k))) * (x.ofLp k * (a + b) - (A k * a + B k * b)) + m * n * (x.ofLp k * (a + b) - (A k * a + B k * b)) ^ 2) -/ ring
lemma gg0 {a b : ℝ} (h : 0 < a+b) (A B) : HI (fun x => ga a A x*ga b B x) (ovl a b (q2 A B)) := by simpa using gg2 h A B 0 1 0 1 0
lemma coul_gen {X : Type} [MeasureSpace X] [SigmaFinite (volume : Measure X)] {f r : X → ℝ} {K p d : ℝ} (hp : 0 < p) (mf : Measurable f) (mr : Measurable r) (f0 : ∀ x, 0 ≤ f x) (r0 : ∀ x, 0 ≤ r x)
    (h : ∀ t ≥ 0, HI (fun x => f x*exp (-t*r x^2)) (K*ovl p t d)) : HI (fun x => 1/r x*f x) (K*gv p*cou p d) := by
  let B (u : ℝ) := ∫ s in (0:ℝ)..u, exp (-(p*d)*s^2)
  have dB u : HasDerivAt B (exp (-(p*d)*u^2)) u := (Continuous.integral_hasStrictDerivAt (f := fun s => exp (-(p*d)*s^2)) (by fun_prop) _ _).hasDerivAt
  have D (t : ℝ) (_ : t ∈ Set.Ici 0) : HasDerivAt (fun t => √π^3/p*B (t/√(p+t^2))) (ovl p (t^2) d) t := by
    have q : 0 < p+t^2 := by positivity
    have s0 := sqrt_pos.2 q; have e := sq_sqrt q.le
    --> s0 : 0 < √(p + t ^ 2);  e : √(p + t ^ 2) ^ 2 = p + t ^ 2
    refine (((dB _).comp t ((hasDerivAt_id' t).fun_div (((hasDerivAt_pow 2 t).const_add p).sqrt q.ne') s0.ne')).const_mul _).congr_deriv ?_
    --> ⊢ √π ^ 3 / p * (rexp (-(p * d) * (t / √(p + t ^ 2)) ^ 2) * ((1 * √(p + t ^ 2) - t * (↑2 * t ^ (2 - 1) / (2 * √(p + t ^ 2)))) / √(p + t ^ 2) ^ 2)) = ovl p (t ^ 2) d
    rw [ovl,gv,sqrt_div pi_pos.le,div_pow t,e,show -(p*d)*(t^2/(p+t^2)) = -(p*t^2/(p+t^2))*d by ring]
    --> ⊢ √π ^ 3 / p * (rexp (-(p * t ^ 2 / (p + t ^ 2)) * d) * (… / (p + t ^ 2))) = (√π / √(p + t ^ 2)) ^ 3 * rexp (-(p * t ^ 2 / (p + t ^ 2)) * d)
    generalize exp _ = E; generalize √(p+t^2) = s at *; norm_num; field_simp; rw [e]; /-> E s : ℝ;  s0 : 0 < s;  e : s ^ 2 = p + t ^ 2  ⊢ E * (p + t ^ 2) * (p + t ^ 2 - t ^ 2) = p * E * (p + t ^ 2) -/ ring
  have L : Tendsto (fun t : ℝ => t/√(p+t^2)) atTop (𝓝 1) := by
    have := ((tendsto_const_nhds (x := p)).div_atTop (tendsto_atTop_add_const_left _ p (tendsto_pow_atTop (α := ℝ) two_ne_zero))).const_sub 1 |>.sqrt
    --> this : Tendsto (fun x => √(1 - p / (p + x ^ 2))) atTop (𝓝 √(1 - 0))
    simp only [sub_zero,sqrt_one] at this
    --> this : Tendsto (fun x => √(1 - p / (p + x ^ 2))) atTop (𝓝 1)
    refine this.congr' ((eventually_ge_atTop 0).mono fun t ht => ?_)
    --> t : ℝ;  ht : 0 ≤ t  ⊢ √(1 - p / (p + t ^ 2)) = (fun t => t / √(p + t ^ 2)) t
    dsimp only; /-> ⊢ √(1 - p / (p + t ^ 2)) = t / √(p + t ^ 2) -/ rw [one_sub_div (by positivity),add_sub_cancel_left,sqrt_div (sq_nonneg _),sqrt_sq ht]
  have L := ((dB 1).continuousAt.tendsto.comp L).const_mul (√π^3/p)
  --> L : Tendsto (fun x => √π ^ 3 / p * (B ∘ fun t => t / √(p + t ^ 2)) x) atTop (𝓝 (√π ^ 3 / p * B 1))
  have N (t : ℝ) (_ : t ∈ Set.Ioi 0) : 0 ≤ ovl p (t^2) d := by unfold ovl gv; /-> ⊢ 0 ≤ √(π / (p + t ^ 2)) ^ 3 * rexp (-(p * t ^ 2 / (p + t ^ 2)) * d) -/ positivity
  have I : Integrable (Function.uncurry fun (t : ℝ) x => f x*exp (-t^2*r x^2)) ((volume.restrict (Set.Ioi 0)).prod volume) := by
    refine (integrable_prod_iff (Measurable.aestronglyMeasurable (by unfold Function.uncurry; fun_prop))).2 ⟨.of_forall fun t => (h _ (sq_nonneg t)).1,?_⟩
    --> ⊢ Integrable (fun x => ∫ (y : X), ‖Function.uncurry (fun t x => f x * rexp (-t ^ 2 * r x ^ 2)) (x, y)‖) (volume.restrict (Set.Ioi 0))
    simp only [Function.uncurry,norm_mul,norm_of_nonneg (f0 _),norm_of_nonneg (exp_nonneg _),(h _ (sq_nonneg _)).2]
    --> ⊢ Integrable (fun x => K * ovl p (x ^ 2) d) (volume.restrict (Set.Ioi 0))
    exact (integrableOn_Ioi_deriv_of_nonneg' D N L).const_mul K
  have J := integral_integral_swap I
  --> J : ∫ (x : ℝ) in Set.Ioi 0, ∫ (y : X), f y * rexp (-x ^ 2 * r y ^ 2) = ∫ (y : X), ∫ (x : ℝ) in Set.Ioi 0, f y * rexp (-x ^ 2 * r y ^ 2)
  simp only [(h _ (sq_nonneg _)).2] at J
  --> J : ∫ (x : ℝ) in Set.Ioi 0, K * ovl p (x ^ 2) d = ∫ (y : X), ∫ (x : ℝ) in Set.Ioi 0, f y * rexp (-x ^ 2 * r y ^ 2)
  rw [integral_const_mul,integral_Ioi_of_hasDerivAt_of_nonneg' D N L] at J
  --> J : K * (√π ^ 3 / p * B 1 - √π ^ 3 / p * B (0 / √(p + 0 ^ 2))) = …
  refine (HI.mul ⟨I.integral_prod_right,J.symm⟩ (2/√π)).cv (fun x => ?_) ?_
  --> x : X
  --> ⊢ 1 / r x * f x = 2 / √π * ∫ (x_1 : ℝ) in Set.Ioi 0, Function.uncurry (fun t x => f x * rexp (-t ^ 2 * r x ^ 2)) (x_1, x)
  · simp only [Function.uncurry,integral_const_mul,show ∀ t : ℝ, -t^2*r x^2 = -(r x*r x)*t^2 from fun t => by ring,integral_gaussian_Ioi,sqrt_div pi_pos.le,sqrt_mul_self (r0 x)]; /-> ⊢ 1 / r x * f x = 2 / √π * (f x * (√π / r x / 2)) -/ field_simp
  --> ⊢ K * gv p * cou p d = 2 / √π * (K * (√π ^ 3 / p * B 1 - √π ^ 3 / p * B (0 / √(p + 0 ^ 2))))
  · have a : B 1 = boys 0 (p*d) := by simp [B,boys]
    have b : B 0 = 0 := by simp [B]
    rw [zero_div,a,b,gv,cou,sqrt_div pi_pos.le,sqrt_div hp.le]; generalize boys _ _ = E; simp only [mul_zero,sub_zero]; field_simp; rw [sq_sqrt hp.le]; /-> E : ℝ  ⊢ K * E * p = K * p * E -/ ring
@[fun_prop] lemma ga_sm (a A) : ContDiff ℝ (⊤:ℕ∞) (ga a A) := by unfold ga q2; /-> ⊢ ContDiff ℝ ↑⊤ fun x => rexp (-a * ∑ k, (x.ofLp k - A k) ^ 2) -/ fun_prop
@[fun_prop] lemma ga_c (a A) : Continuous (ga a A) := (ga_sm a A).continuous
lemma coul1 {p : ℝ} (h : 0 < p) (P) (C : Space) : HI (fun x => 1/‖x-C‖*ga p P x) (1*gv p*cou p (q2 P C)) :=
  coul_gen h (by fun_prop) (by fun_prop) (fun _ => exp_nonneg _) (fun _ => norm_nonneg _) fun t ht => (gg0 (show 0 < p+t by linarith) P C).cv (fun x => by rw [q2_norm]; rfl) (one_mul _)
lemma gv_mul {a b c d : ℝ} (ha : 0 < a) (hc : 0 < c) (h : a*b=c*d) : gv a*gv b = gv c*gv d := by
  simp only [gv,← mul_pow]; rw [← sqrt_mul (by positivity),← sqrt_mul (by positivity),div_mul_div_comm,div_mul_div_comm,h]
lemma coul2 {p q : ℝ} (hp : 0 < p) (hq : 0 < q) (P Q) : HI (fun x : Space × Space => 1/‖x.1-x.2‖*(ga p P x.1*ga q Q x.2)) (gv p*gv q*cou (p*q/(p+q)) (q2 P Q)) := by
  rw [gv_mul hp (add_pos hp hq) (d := p*q/(p+q)) (by field_simp)]
  --> ⊢ HI … (gv (p + q) * gv (p * q / (p + q)) * cou (p * q / (p + q)) (q2 P Q))
  refine coul_gen (by positivity) (by fun_prop) (by fun_prop) (fun _ => by unfold ga; positivity) (fun _ => norm_nonneg _) fun t ht => ?_
  --> t : ℝ;  ht : t ≥ 0
  --> ⊢ HI (fun x => ga p P x.1 * ga q Q x.2 * rexp (-t * ‖x.1 - x.2‖ ^ 2)) (gv (p + q) * ovl (p * q / (p + q)) t (q2 P Q))
  have i {p} (h : 0 < p) P : Integrable (ga p P) := by simpa using (gauss3 h P 0 1 0 0).1
  have I : Integrable fun x : Space × Space => ga p P x.1*ga q Q x.2*exp (-t*‖x.1-x.2‖^2) :=
    ((i hp P).mul_prod (i hq Q)).mul_bdd (c := 1) (Continuous.aestronglyMeasurable (by fun_prop)) (.of_forall fun x => by simp; /-> x : Space × Space  ⊢ 0 ≤ t * ‖x.1 - x.2‖ ^ 2 -/ positivity)
  refine ⟨I,(integral_prod _ I).trans ?_⟩
  --> ⊢ ∫ (x : Space) (y : Space), ga p P (x, y).1 * ga q Q (x, y).2 * rexp (-t * ‖(x, y).1 - (x, y).2‖ ^ 2) = gv (p + q) * ovl (p * q / (p + q)) t (q2 P Q)
  have a (x : Space) : ∫ y, ga p P x*ga q Q y*exp (-t*‖x-y‖^2) = gv (q+t)*(ga p P x*ga (q*t/(q+t)) Q x) :=
    (((gg0 (show 0 < q+t by linarith) Q x).mul (ga p P x)).cv (fun y => by rw [norm_sub_rev,q2_norm,mul_assoc]; rfl) (by simp only [ovl,ga,q2_comm Q]; ring)).2
  simp only [a,integral_const_mul]
  --> ⊢ gv (q + t) * ∫ (a : Space), ga p P a * ga (q * t / (q + t)) Q a = …
  rw [(gg0 (by positivity) _ _).2]; simp only [ovl,← mul_assoc]; congr 1
  --> ⊢ gv (q + t) * gv (p + q * t / (q + t)) = gv (p + q) * gv (p * q / (p + q) + t)
  · exact gv_mul (by positivity) (by positivity) (by field_simp; /-> ⊢ (q + t) * p + q * t = q * p + t * (p + q) -/ ring)
  --> ⊢ rexp (-(p * (q * t / (q + t)) / (p + q * t / (q + t))) * q2 P Q) = rexp (-(p * q / (p + q) * t / (p * q / (p + q) + t)) * q2 P Q)
  · congr 3; field_simp; /-> ⊢ t * (p * q + t * (p + q)) = t * (p * (q + t) + q * t) -/ ring
structure Ft where
  b : ℝ
  C : Fin 3 → ℝ
  n : ℝ
  m : ℝ
  v : Fin 3 → ℝ
def fip (c d : ℝ) (A B : Ft) := ovl A.b B.b (q2 A.C B.C)*(c*A.n*B.n+d*∑ k, ((A.v k+A.m*B.b/(A.b+B.b)*(B.C k-A.C k))*(B.v k-B.m*A.b/(A.b+B.b)*(B.C k-A.C k))+A.m*B.m/(2*(A.b+B.b))))
lemma fip_sum {I J : Type} (s : Finset I) (t : Finset J) (A : I → Ft) (B : J → Ft) (hA : ∀ i ∈ s, 0 < (A i).b) (hB : ∀ i ∈ t, 0 < (B i).b) (c d : ℝ) :
    HI (fun x : Space => c*((∑ i ∈ s, (A i).n*ga (A i).b (A i).C x)*∑ i ∈ t, (B i).n*ga (B i).b (B i).C x)+d*∑ k, (∑ i ∈ s, ((A i).v k+(A i).m*(x k-(A i).C k))*ga (A i).b (A i).C x)*∑ i ∈ t, ((B i).v k+(B i).m*(x k-(B i).C k))*ga (B i).b (B i).C x) (∑ i ∈ s, ∑ j ∈ t, fip c d (A i) (B j)) := by
  simp only [Fin.sum_univ_three,sum_mul_sum]; simp only [mul_sum,← sum_add_distrib]
  refine hi_sum _ fun i a => hi_sum _ fun j b => ?_
  --> i : I;  a : i ∈ s;  j : J;  b : j ∈ t  ⊢ (long)
  have h := add_pos (hA i a) (hB j b)
  --> h : 0 < (A i).b + (B j).b  ⊢ (long)
  exact (((gg0 h (A i).C (B j).C).mul (c*(A i).n*(B j).n)).add ((hi_sum univ fun k _ => gg2 h (A i).C (B j).C k ((A i).v k) (A i).m ((B j).v k) (B j).m).mul d)).cv (fun x => by simp only [Fin.sum_univ_three]; ring) (by simp only [fip,← mul_sum]; ring)
lemma fip_pos {I J : Type} (s : Finset I) (t : Finset J) (A : I → Ft) (B : J → Ft) (hA : ∀ i ∈ s, 0 < (A i).b) (hB : ∀ i ∈ t, 0 < (B i).b) {c d : ℝ} (hc : 0 ≤ c) (hd : 0 ≤ d) :
    2*∑ i ∈ s, ∑ j ∈ t, fip c d (A i) (B j) ≤ ∑ i ∈ s, ∑ j ∈ s, fip c d (A i) (A j)+∑ i ∈ t, ∑ j ∈ t, fip c d (B i) (B j) := by
  have (a b : ℝ) (u v : Fin 3 → ℝ) : 2*(c*(a*b)+d*∑ k, u k*v k) ≤ c*(a*a)+d*∑ k, u k*u k+(c*(b*b)+d*∑ k, v k*v k) := by
    have : 0 ≤ c*(a-b)^2+d*∑ k, (u k-v k)^2 := by positivity
    simp only [Fin.sum_univ_three] at *; /-> this : 0 ≤ c * (a - b) ^ 2 + d * ((u 0 - v 0) ^ 2 + (u 1 - v 1) ^ 2 + (u 2 - v 2) ^ 2)  ⊢ 2 * (c * (a * b) + d * (u 0 * v 0 + u 1 * v 1 + u 2 * v 2)) ≤ c * (a * a) + d * (u 0 * u 0 + u 1 * u 1 + u 2 * u 2) + (c * (b * b) + d * (v 0 * v 0 + v 1 * v 1 + v 2 * v 2)) -/ linarith
  exact ((fip_sum s t A B hA hB c d).mul 2).le ((fip_sum s s A A hA hA c d).add (fip_sum t t B B hB hB c d)) fun x => this _ _ _ _
end
noncomputable section
open MeasureTheory Finset Real Equiv
set_option maxHeartbeats 1000000
section
variable {n : ℕ}
lemma Low.cut {s : Fin n → Prop} {E} (L : Low s E) {ψ : Cfg n → ℝ} (sm : ContDiff ℝ (⊤:ℕ∞) ψ) (an : Anti s ψ) (i0 : Integrable fun x => ψ x^2) (i1 : ∀ i k, Integrable fun x => Dd ψ i k x^2) (i2 : Integrable fun x => (Cl x-E)*ψ x^2) : 0 ≤ ∫ x, den E ψ x := by
  obtain ⟨b,h,b0,bs⟩ : ∃ f : Cfg n → ℝ, Test f ∧ f 0 = 1 ∧ ∀ (σ : Perm (Fin n)) (x : Cfg n), f (x∘σ) = f x := by
    let b : ContDiffBump (0:Space) := default
    obtain ⟨R,r,k⟩ := cs_iff.1 b.hasCompactSupport
    --> R : ℝ;  r : 0 ≤ R;  k : ∀ (x : Space), ↑b x ≠ 0 → ‖x‖ ≤ R
    have : ContDiff ℝ (⊤:ℕ∞) b := b.contDiff
    exact ⟨fun x => ∏ i, b (x i),⟨contDiff_prod fun i _ => this.comp (by fun_prop),cs_iff.2 ⟨R,r,fun x h => (pi_norm_le_iff_of_nonneg r).2 fun i => k _ (prod_ne_zero_iff.1 h i (mem_univ _))⟩⟩,prod_eq_one fun _ _ => b.one_of_mem_closedBall (by simp [b.rIn_pos.le]),fun σ x => Equiv.prod_comp σ fun i => b (x i)⟩
  have K {c f : Cfg n → ℝ} (hc : CC c) (hf : Integrable f) : ∃ A : C(ℝ,ℝ), ∀ t : ℝ, HI (fun x => c (t•x)*f x) (A t) := by
    obtain ⟨C,hC⟩ := hc.bc.2.2; have := hc.1
    --> C : ℝ;  hC : ∀ (x : Cfg n), ‖c x‖ ≤ C;  this : Continuous c
    have I (t : ℝ) : Integrable fun x => c (t•x)*f x := hf.bdd_mul (Continuous.aestronglyMeasurable (by fun_prop)) (.of_forall fun _ => hC _)
    exact ⟨⟨_,continuous_of_dominated (fun t => (I t).1) (fun t => .of_forall fun x => norm_mul_le_of_le (hC _) le_rfl) (hf.norm.const_mul C) (.of_forall fun x => by fun_prop)⟩,fun t => hi (I t)⟩
  have i3 i k : Integrable fun x => ψ x*Dd ψ i k x := ((memLp_two_iff_integrable_sq sm.continuous.aestronglyMeasurable).2 i0).integrable_mul ((memLp_two_iff_integrable_sq ((sm.continuous_fderiv (by simp)).clm_apply continuous_const).aestronglyMeasurable).2 (i1 i k))
  choose A hA using fun i k => K h.cc.sq (i1 i k)
  --> A : Fin n → Fin 3 → C(ℝ, ℝ)
  --> hA : ∀ (i : Fin n) (k : Fin 3) (t : ℝ), HI (fun x => b (t • x) ^ 2 * Dd ψ i k x ^ 2) ((A i k) t)
  choose B hB using fun i k => K (h.d (Pi.single i (ek k))).sq i0
  --> B : Fin n → Fin 3 → C(ℝ, ℝ)
  --> hB : ∀ (i : Fin n) (k : Fin 3) (t : ℝ), HI (fun x => (fderiv ℝ b (t • x)) (Pi.single i (ek k)) ^ 2 * ψ x ^ 2) ((B i k) t)
  choose C hC using fun i k => K ((h.d (Pi.single i (ek k))).mul h.cc.1) (i3 i k)
  --> C : Fin n → Fin 3 → C(ℝ, ℝ)
  --> hC : ∀ (i : Fin n) (k : Fin 3) (t : ℝ), HI (fun x => b (t • x) * (fderiv ℝ b (t • x)) (Pi.single i (ek k)) * (ψ x * Dd ψ i k x)) ((C i k) t)
  obtain ⟨D,hD⟩ := K h.cc.sq i2
  --> D : C(ℝ, ℝ);  hD : ∀ (t : ℝ), HI (fun x => b (t • x) ^ 2 * ((Cl x - E) * ψ x ^ 2)) (D t)
  have S (t : ℝ) : ContDiff ℝ (⊤:ℕ∞) fun x => b (t•x)*ψ x := by have := h.1; /-> this : ContDiff ℝ (↑⊤) b -/ fun_prop
  let V (t : ℝ) := 1/2*∑ i, ∑ k, (A i k t+t^2*B i k t+2*t*C i k t)+D t
  have H (t : ℝ) : HI (den E fun x => b (t•x)*ψ x) (V t) := by
    refine HI.add (HI.mul (hi_sum _ fun i _ => hi_sum _ fun k _ => ?_) _) ((hD t).cv (fun x => by ring) rfl)
    --> i : Fin n;  x✝¹ : i ∈ univ;  k : Fin 3;  x✝ : k ∈ univ
    --> ⊢ HI (fun x => Dd (fun x => b (t • x) * ψ x) i k x ^ 2) ((A i k) t + t ^ 2 * (B i k) t + 2 * t * (C i k) t)
    refine (((hA i k t).add ((hB i k t).mul (t^2))).add ((hC i k t).mul (2*t))).cv (fun x => ?_) rfl
    --> x : Cfg n
    --> ⊢ … = b (t • x) ^ 2 * Dd ψ i k x ^ 2 + t ^ 2 * ((fderiv ℝ b (t • x)) (Pi.single i (ek k)) ^ 2 * ψ x ^ 2) + 2 * t * (b (t • x) * (fderiv ℝ b (t • x)) (Pi.single i (ek k)) * (ψ x * Dd ψ i k x))
    have a := line_d (S t) x (Pi.single i (ek k))
    --> a : HasDerivAt (fun t_1 => b (t • (x + t_1 • Pi.single i (ek k))) * ψ (x + t_1 • Pi.single i (ek k))) ((fderiv ℝ (fun x => b (t • x) * ψ x) x) (Pi.single i (ek k))) 0
    simp only [smul_add,smul_comm t] at a
    --> a : HasDerivAt (fun t_1 => b (t • x + t_1 • t • Pi.single i (ek k)) * ψ (x + t_1 • Pi.single i (ek k))) … 0
    rw [Dd,a.unique ((line_d h.1 _ _).fun_mul (line_d sm _ _))]; simp [Dd]; /-> ⊢ (t * … * ψ x + b (t • x) * (fderiv ℝ ψ x) (Pi.single i (ek k))) ^ 2 = b (t • x) ^ 2 * (fderiv ℝ ψ x) (Pi.single i (ek k)) ^ 2 + t ^ 2 * (… ^ 2 * ψ x ^ 2) + 2 * t * (b (t • x) * (fderiv ℝ b (t • x)) (Pi.single i (ek k)) * (ψ x * (fderiv ℝ ψ x) (Pi.single i (ek k)))) -/ ring
  have := closure_minimal (s := {0}ᶜ) (t := {t | 0 ≤ V t}) (fun t ht => (L _ ⟨S t,(h.2.comp_smul ht).mul_right⟩ (fun i j e sb x => by
    --> t : ℝ;  ht : t ∈ {0}ᶜ;  i j : Fin n;  e : i ≠ j;  sb : s i ↔ s j;  x : Fin n → Space
    --> ⊢ b (t • x ∘ ⇑(swap i j)) * ψ (x ∘ ⇑(swap i j)) = -(b (t • x) * ψ x)
    rw [an i j e sb,mul_neg,← bs (swap i j) (t•x)]; rfl)).trans_eq (H t).2) (isClosed_le continuous_const (by fun_prop)) (a := 0) (by simp)
  --> this : 0 ∈ {t | 0 ≤ V t}
  simpa [b0] using le_of_le_of_eq this (H 0).2.symm
open Classical in
def sgn (s : Fin n → Prop) (σ : Perm (Fin n)) : ℝ := if ∀ i, s (σ i) ↔ s i then ((Perm.sign σ : ℤ):ℝ) else 0
open Classical in
lemma sgn_sq (s : Fin n → Prop) (σ) : sgn s σ*sgn s σ = if ∀ i, s (σ i) ↔ s i then 1 else 0 := by
  unfold sgn; /-> ⊢ ((if ∀ (i : Fin n), s (σ i) ↔ s i then ↑↑(Perm.sign σ) else 0) * if ∀ (i : Fin n), s (σ i) ↔ s i then ↑↑(Perm.sign σ) else 0) = … -/ split_ifs <;> rcases Int.units_eq_one_or (Perm.sign σ) with h|h <;> simp [h]
lemma sgn_swap (s : Fin n → Prop) (σ) {i j} (e : i ≠ j) (h : s i ↔ s j) : sgn s (σ*swap i j) = -sgn s σ := by
  have a k : s (swap i j k) ↔ s k := by grind
  have : (∀ k, s ((σ*swap i j) k) ↔ s k) ↔ ∀ k, s (σ k) ↔ s k := (swap i j).forall_congr (by simp [a])
  unfold sgn; by_cases k : ∀ k, s (σ k) ↔ s k
  --> k : ∀ (k : Fin n), s (σ k) ↔ s k
  --> ⊢ (if ∀ (i_1 : Fin n), s ((σ * swap i j) i_1) ↔ s i_1 then ↑↑(Perm.sign (σ * swap i j)) else 0) = -if ∀ (i : Fin n), s (σ i) ↔ s i then ↑↑(Perm.sign σ) else 0
  · rw [if_pos k,if_pos (this.2 k)]; /-> ⊢ ↑↑(Perm.sign (σ * swap i j)) = -↑↑(Perm.sign σ) -/ simp [e]
  --> k : ¬∀ (k : Fin n), s (σ k) ↔ s k
  --> ⊢ (if ∀ (i_1 : Fin n), s ((σ * swap i j) i_1) ↔ s i_1 then ↑↑(Perm.sign (σ * swap i j)) else 0) = -if ∀ (i : Fin n), s (σ i) ↔ s i then ↑↑(Perm.sign σ) else 0
  · rw [if_neg k,if_neg (mt this.1 k),neg_zero]
open Classical in
lemma sgn_ex (s : Fin n → Prop) (σ) {i j} (e : i ≠ j) : sgn s σ*sgn s (σ*swap i j) = if s (σ i) ↔ s (σ j) then -(sgn s σ*sgn s σ) else 0 := by
  by_cases h : ∀ i, s (σ i) ↔ s i
  --> h : ∀ (i : Fin n), s (σ i) ↔ s i
  · simp only [h]; split_ifs with k
    --> k : s i ↔ s j  ⊢ sgn s σ * sgn s (σ * swap i j) = -(sgn s σ * sgn s σ)
    · rw [sgn_swap s σ e k,mul_neg]
    --> k : ¬(s i ↔ s j)  ⊢ sgn s σ * sgn s (σ * swap i j) = 0
    · exact mul_eq_zero_of_right _ (if_neg fun l => k (by simpa [h] using l j))
  --> h : ¬∀ (i : Fin n), s (σ i) ↔ s i
  · simp [show sgn s σ = 0 from if_neg h]
def slat (s : Fin n → Prop) (u : Fin n → Space → ℝ) (x : Cfg n) := ∑ σ, sgn s σ*∏ i, u (σ i) (x i)
lemma slat_anti (s) (u : Fin n → Space → ℝ) : Anti s (slat s u) := by
  intro i j e h x; simp only [slat,← sum_neg_distrib]
  --> i j : Fin n;  e : i ≠ j;  h : s i ↔ s j;  x : Fin n → Space
  --> ⊢ ∑ σ, sgn s σ * ∏ i_1, u (σ i_1) ((x ∘ ⇑(swap i j)) i_1) = ∑ x_1, -(sgn s x_1 * ∏ i, u (x_1 i) (x i))
  refine Fintype.sum_equiv (Equiv.mulRight (swap i j)) _ _ fun σ => ?_
  --> σ : Perm (Fin n)
  --> ⊢ … = -(sgn s ((Equiv.mulRight (swap i j)) σ) * ∏ i_1, u (((Equiv.mulRight (swap i j)) σ) i_1) (x i_1))
  simp only [coe_mulRight,sgn_swap s σ e h,neg_mul,neg_neg]; congr 1
  --> ⊢ ∏ i_1, u (σ i_1) ((x ∘ ⇑(swap i j)) i_1) = ∏ i_1, u ((σ * swap i j) i_1) (x i_1)
  exact Fintype.prod_equiv (swap i j) _ _ (by simp)
variable (s : Fin (n+2) → Prop) {u : Fin (n+2) → Space → ℝ} {O : Fin (n+2) → Fin (n+2) → ℝ} (o : ∀ a b, HI (fun y => u a y*u b y) (O a b)) (oo : ∀ a b, (s a ↔ s b) → O a b = if a=b then 1 else 0)
include oo
lemma sgn_o (σ τ : Perm (Fin (n+2))) {m} (f : Fin m → Fin (n+2)) (K : ℝ) : sgn s σ*sgn s τ*(K*∏ k, O (σ (f k)) (τ (f k))) = sgn s σ*sgn s τ*(K*∏ k, if σ (f k) = τ (f k) then 1 else 0) := by
  by_cases a : ∀ i, s (σ i) ↔ s i; swap; /-> a : ¬∀ (i : Fin (n + 2)), s (σ i) ↔ s i -/ simp [show sgn s σ = 0 from if_neg a]
  --> a : ∀ (i : Fin (n + 2)), s (σ i) ↔ s i
  by_cases b : ∀ i, s (τ i) ↔ s i; swap; /-> b : ¬∀ (i : Fin (n + 2)), s (τ i) ↔ s i -/ simp [show sgn s τ = 0 from if_neg b]
  --> b : ∀ (i : Fin (n + 2)), s (τ i) ↔ s i
  simp only [oo _ _ ((a _).trans (b _).symm)]
include o
lemma slat1 (i : Fin (n+2)) {w : Space → ℝ} {v : Fin (n+2) → Space → ℝ} {K : Fin (n+2) → Fin (n+2) → ℝ} (h : ∀ a b, HI (fun y => w y*(v a y*v b y)) (K a b)) :
    HI (fun x : Cfg (n+2) => w (x i)*(∑ σ, sgn s σ*(v (σ i) (x i)*∏ k, u (σ (i.succAbove k)) (x (i.succAbove k))))^2) (∑ σ, sgn s σ*sgn s σ*K (σ i) (σ i)) := by
  simp only [sq,sum_mul_sum]; simp only [mul_sum]
  --> ⊢ HI (fun x => ∑ x_1, ∑ i_1, w (x i) * (sgn s x_1 * (v (x_1 i) (x i) * ∏ k, u (x_1 (i.succAbove k)) (x (i.succAbove k))) * (sgn s i_1 * (v (i_1 i) (x i) * ∏ k, u (i_1 (i.succAbove k)) (x (i.succAbove k)))))) …
  refine hi_sum _ fun σ _ => ?_
  --> σ : Perm (Fin (n + 2));  x✝ : σ ∈ univ
  --> ⊢ HI (fun x => ∑ i_1, w (x i) * (sgn s σ * (v (σ i) (x i) * ∏ k, u (σ (i.succAbove k)) (x (i.succAbove k))) * …)) (sgn s σ * sgn s σ * K (σ i) (σ i))
  refine (hi_sum univ fun (τ : Perm (Fin (n+2))) _ => (((h (σ i) (τ i)).pr (hi_pi fun k => o (σ (i.succAbove k)) (τ (i.succAbove k)))).mp (volume_preserving_piFinSuccAbove (fun _ => Space) i)).mul (sgn s σ*sgn s τ)).cv (fun x => sum_congr rfl fun τ _ => ?_) ?_
  --> x : Fin (n + 1 + 1) → Space;  τ : Perm (Fin (n + 2));  x✝ : τ ∈ univ  ⊢ (long)
  · simp [prod_mul_distrib,Fin.removeNth]; /-> ⊢ w (x i) * (… * (sgn s τ * (v (τ i) (x i) * ∏ k, u (τ (i.succAbove k)) (x (i.succAbove k))))) = sgn s σ * sgn s τ * (w (x i) * (v (σ i) (x i) * v (τ i) (x i)) * ((∏ k, u (σ (i.succAbove k)) (x (i.succAbove k))) * ∏ k, u (τ (i.succAbove k)) (x (i.succAbove k)))) -/ ring
  --> ⊢ sgn s σ * sgn s σ * K (σ i) (σ i) = ∑ i_1, sgn s σ * sgn s i_1 * (K (σ i) (i_1 i) * ∏ k, O (σ (i.succAbove k)) (i_1 (i.succAbove k)))
  simp only [sgn_o s oo]
  --> ⊢ sgn s σ * sgn s σ * K (σ i) (σ i) = ∑ x, sgn s σ * sgn s x * (K (σ i) (x i) * ∏ k, if σ (i.succAbove k) = x (i.succAbove k) then 1 else 0)
  rw [Fintype.sum_eq_single σ]; /-> ⊢ sgn s σ * sgn s σ * K (σ i) (σ i) = sgn s σ * sgn s σ * (K (σ i) (σ i) * ∏ k, if σ (i.succAbove k) = σ (i.succAbove k) then 1 else 0) -/ simp
  --> ⊢ ∀ (x : Perm (Fin (n + 2))), x ≠ σ → … = 0
  intro τ e; rw [Fintype.prod_boole,if_neg]; /-> τ : Perm (Fin (n + 2));  e : τ ≠ σ  ⊢ sgn s σ * sgn s τ * (K (σ i) (τ i) * 0) = 0 -/ simp
  --> τ : Perm (Fin (n + 2));  e : τ ≠ σ
  --> ⊢ ¬∀ (i_1 : Fin (n + 1)), σ (i.succAbove i_1) = τ (i.succAbove i_1)
  intro k
  --> k : ∀ (i_1 : Fin (n + 1)), σ (i.succAbove i_1) = τ (i.succAbove i_1)  ⊢ False
  have k j (e : j ≠ i) : σ j = τ j := by obtain ⟨l,rfl⟩ := Fin.exists_succAbove_eq e; /-> l : Fin (n + 1);  e : i.succAbove l ≠ i  ⊢ σ (i.succAbove l) = τ (i.succAbove l) -/ exact k l
  refine e (Equiv.ext fun j => ?_); obtain ⟨a,ha⟩ := τ.surjective (σ i); have : σ a = σ i → a = i := fun h => σ.injective h; clear * - k ha this; /-> j a : Fin (n + 2);  ha : τ a = σ i  ⊢ τ j = σ j -/ grind
open Classical in
lemma slat2 (i j : Fin (n+2)) {K : Fin (n+2) → Fin (n+2) → Fin (n+2) → Fin (n+2) → ℝ} (h : ∀ a b c d, HI (fun p : Space × Space => 1/‖p.1-p.2‖*((u a p.1*u b p.1)*(u c p.2*u d p.2))) (K a b c d)) :
    HI (fun x : Cfg (n+2) => 1/‖x i-x j‖*slat s u x^2) (∑ σ, sgn s σ*sgn s σ*(K (σ i) (σ i) (σ j) (σ j)-if s (σ i) ↔ s (σ j) then K (σ i) (σ j) (σ j) (σ i) else 0)) := by
  by_cases e : i=j
  --> e : i = j
  · simp [e,HI]
  --> e : ¬i = j
  obtain ⟨l,hl⟩ := Fin.exists_succAbove_eq (Ne.symm e)
  --> l : Fin (n + 1);  hl : i.succAbove l = j
  have M : MeasurePreserving fun x : Cfg (n+2) => ((x i,x (i.succAbove l)),fun k => x (i.succAbove (l.succAbove k))) :=
    (volume_preserving_prodAssoc.symm _).comp (((MeasurePreserving.id volume).prod (volume_preserving_piFinSuccAbove (fun _ => Space) l)).comp (volume_preserving_piFinSuccAbove (fun _ => Space) i))
  simp only [slat,sq,sum_mul_sum]; simp only [mul_sum]
  --> ⊢ HI (fun x => ∑ x_1, ∑ i_1, 1 / ‖x i - x j‖ * ((sgn s x_1 * ∏ i, u (x_1 i) (x i)) * (sgn s i_1 * ∏ i, u (i_1 i) (x i)))) …
  refine hi_sum _ fun σ _ => ?_
  --> σ : Perm (Fin (n + 2));  x✝ : σ ∈ univ
  --> ⊢ HI (fun x => ∑ i_1, 1 / ‖x i - x j‖ * ((sgn s σ * ∏ i, u (σ i) (x i)) * (sgn s i_1 * ∏ i, u (i_1 i) (x i)))) (sgn s σ * sgn s σ * …)
  refine (hi_sum univ fun (τ : Perm (Fin (n+2))) _ => (((h (σ i) (τ i) (σ j) (τ j)).pr (hi_pi fun k => o (σ (i.succAbove (l.succAbove k))) (τ (i.succAbove (l.succAbove k))))).mp M).mul (sgn s σ*sgn s τ)).cv (fun x => sum_congr rfl fun τ _ => ?_) ?_
  --> x : Cfg (n + 2);  τ : Perm (Fin (n + 2));  x✝ : τ ∈ univ  ⊢ (long)
  · rw [Fin.prod_univ_succAbove _ i,Fin.prod_univ_succAbove _ i,Fin.prod_univ_succAbove _ l,Fin.prod_univ_succAbove _ l]; simp only [prod_mul_distrib,hl]; ring
  --> ⊢ sgn s σ * sgn s σ * … = ∑ i_1, sgn s σ * sgn s i_1 * (K (σ i) (i_1 i) (σ j) (i_1 j) * ∏ k, O (σ (i.succAbove (l.succAbove k))) (i_1 (i.succAbove (l.succAbove k))))
  have n1 k : i.succAbove (l.succAbove k) ≠ j := by simp [← hl]
  simp only [sgn_o s oo]
  --> ⊢ … = ∑ x, sgn s σ * sgn s x * (K (σ i) (x i) (σ j) (x j) * ∏ k, if σ (i.succAbove (l.succAbove k)) = x (i.succAbove (l.succAbove k)) then 1 else 0)
  rw [Fintype.sum_eq_add σ (σ*swap i j) (by simpa using e),sgn_ex s σ e]
  --> ⊢ … = sgn s σ * sgn s σ * (K (σ i) (σ i) (σ j) (σ j) * ∏ k, if σ (i.succAbove (l.succAbove k)) = σ (i.succAbove (l.succAbove k)) then 1 else 0) + (if s (σ i) ↔ s (σ j) then -(sgn s σ * sgn s σ) else 0) * (K (σ i) ((σ * swap i j) i) (σ j) ((σ * swap i j) j) * ∏ k, if σ (i.succAbove (l.succAbove k)) = (σ * swap i j) (i.succAbove (l.succAbove k)) then 1 else 0)
  · simp [swap_apply_of_ne_of_ne,n1]; /-> ⊢ … = sgn s σ * sgn s σ * K (σ i) (σ i) (σ j) (σ j) + if s (σ i) ↔ s (σ j) then -(sgn s σ * sgn s σ * K (σ i) (σ j) (σ j) (σ i)) else 0 -/ split_ifs <;> ring
  --> ⊢ ∀ (x : Perm (Fin (n + 2))), x ≠ σ ∧ x ≠ σ * swap i j → … = 0
  intro τ e'; rw [Fintype.prod_boole,if_neg]; /-> τ : Perm (Fin (n + 2));  e' : τ ≠ σ ∧ τ ≠ σ * swap i j  ⊢ sgn s σ * sgn s τ * (K (σ i) (τ i) (σ j) (τ j) * 0) = 0 -/ simp
  --> τ : Perm (Fin (n + 2));  e' : τ ≠ σ ∧ τ ≠ σ * swap i j
  --> ⊢ ¬∀ (i_1 : Fin n), σ (i.succAbove (l.succAbove i_1)) = τ (i.succAbove (l.succAbove i_1))
  intro k
  --> k : ∀ (i_1 : Fin n), σ (i.succAbove (l.succAbove i_1)) = τ (i.succAbove (l.succAbove i_1))  ⊢ False
  have k m (e : m ≠ i) (f : m ≠ j) : σ m = τ m := by
    obtain ⟨a,rfl⟩ := Fin.exists_succAbove_eq e; obtain ⟨b,rfl⟩ := Fin.exists_succAbove_eq (x := a) (y := l) (by rintro rfl; exact f hl); /-> b : Fin n;  e : i.succAbove (l.succAbove b) ≠ i;  f : i.succAbove (l.succAbove b) ≠ j  ⊢ σ (i.succAbove (l.succAbove b)) = τ (i.succAbove (l.succAbove b)) -/ exact k b
  obtain ⟨ρ,rfl⟩ := mul_left_surjective σ τ
  --> ρ : Perm (Fin (n + 2));  e' : (fun x => σ * x) ρ ≠ σ ∧ (fun x => σ * x) ρ ≠ σ * swap i j
  --> k✝ : ∀ (i_1 : Fin n), σ (i.succAbove (l.succAbove i_1)) = ((fun x => σ * x) ρ) (i.succAbove (l.succAbove i_1))
  --> k : ∀ (m : Fin (n + 2)), m ≠ i → m ≠ j → σ m = ((fun x => σ * x) ρ) m
  simp only [Perm.mul_apply,σ.injective.eq_iff] at k
  --> k : ∀ (m : Fin (n + 2)), m ≠ i → m ≠ j → m = ρ m
  have inj a b : ρ a = ρ b → a=b := fun h => ρ.injective h
  have a := k (ρ i); have b := k (ρ j)
  --> a : ρ i ≠ i → ρ i ≠ j → ρ i = ρ (ρ i);  b : ρ j ≠ i → ρ j ≠ j → ρ j = ρ (ρ j)
  by_cases c : ρ i=i
  --> c : ρ i = i
  · exact e'.1 (Equiv.ext fun m => congrArg σ (by clear * - k inj a b c e; /-> m : Fin (n + 2)  ⊢ ρ m = m -/ grind))
  --> c : ¬ρ i = i
  · exact e'.2 (Equiv.ext fun m => congrArg σ (by clear * - k inj a b c e; /-> m : Fin (n + 2)  ⊢ ρ m = (swap i j) m -/ grind))
open Classical in
lemma Low.hf {E} (L : Low s E) (sm : ∀ a, ContDiff ℝ (⊤:ℕ∞) (u a)) {du : Fin 3 → Fin (n+2) → Space → ℝ} (d : ∀ k a y, HasDerivAt (fun t : ℝ => u a (y+t•ek k)) (du k a y) 0)
    {T : Fin 3 → Fin (n+2) → Fin (n+2) → ℝ} (hT : ∀ k a b, HI (fun y => 1*(du k a y*du k b y)) (T k a b))
    {V : Fin (n+2) → Fin (n+2) → ℝ} (hV : ∀ a b, HI (fun y => Vn y*(u a y*u b y)) (V a b))
    {K : Fin (n+2) → Fin (n+2) → Fin (n+2) → Fin (n+2) → ℝ} (h : ∀ a b c d, HI (fun p : Space × Space => 1/‖p.1-p.2‖*((u a p.1*u b p.1)*(u c p.2*u d p.2))) (K a b c d)) :
    E ≤ ∑ a, (1/2*∑ k, T k a a+V a a)+1/2*∑ a, ∑ b, (K a a b b-if s a ↔ s b then K a b b a else 0) := by
  have S : ContDiff ℝ (⊤:ℕ∞) (slat s u) := by unfold slat; /-> ⊢ ContDiff ℝ ↑⊤ fun x => ∑ σ, sgn s σ * ∏ i, u (σ i) (x i) -/ fun_prop
  let N := ∑ σ, sgn s σ*sgn s σ
  have N0 : 0 < N := sum_pos' (fun _ _ => mul_self_nonneg _) ⟨1,mem_univ _,by simp [sgn]⟩
  have R (f : Fin (n+2) → ℝ) : N*∑ a, f a = ∑ i, ∑ σ, sgn s σ*sgn s σ*f (σ i) := by
    rw [sum_comm]; /-> ⊢ N * ∑ a, f a = ∑ y, ∑ x, sgn s y * sgn s y * f (y x) -/ simp only [← mul_sum,Equiv.sum_comp _ f,← sum_mul,N]
  have h0 : HI (fun x => slat s u x^2) N := (slat1 s o oo 0 (w := fun _ => 1) fun a b => (o a b).mul 1).cv (fun x => by simp only [slat,one_mul,Fin.prod_univ_succAbove _ (0:Fin (n+2))]) (by simp [N,oo _ _ Iff.rfl])
  have h1 i k : HI (fun x => Dd (slat s u) i k x^2) _ := (slat1 s o oo i (w := fun _ => 1) (hT k)).cv (fun x => by
    --> i : Fin (n + 2);  k : Fin 3;  x : Cfg (n + 2)
    --> ⊢ Dd (slat s u) i k x ^ 2 = 1 * (∑ σ, sgn s σ * (du k (σ i) (x i) * ∏ k, u (σ (i.succAbove k)) (x (i.succAbove k)))) ^ 2
    rw [one_mul]; congr 1; refine (line_d S _ _).unique ?_
    --> ⊢ HasDerivAt (fun t => slat s u (x + t • Pi.single i (ek k))) … 0
    simp only [slat,Fin.prod_univ_succAbove _ i,Pi.add_apply,Pi.smul_apply,Pi.single_eq_same,Pi.single_eq_of_ne (Fin.succAbove_ne i _),smul_zero,add_zero]
    --> ⊢ HasDerivAt (fun t => ∑ x_1, sgn s x_1 * (u (x_1 i) (x i + t • ek k) * ∏ x_2, u (x_1 (i.succAbove x_2)) (x (i.succAbove x_2)))) … 0
    exact HasDerivAt.fun_sum fun σ _ => ((d _ _ _).mul_const _).const_mul _) rfl
  --> h1 : ∀ (i : Fin (n + 2)) (k : Fin 3), HI (fun x => Dd (slat s u) i k x ^ 2) (∑ σ, sgn s σ * sgn s σ * T k (σ i) (σ i))
  have h2 := (hi_sum univ fun i _ => slat1 s o oo i hV).cv (g := fun x => ∑ i, Vn (x i)*slat s u x^2) (fun x => sum_congr rfl fun i _ => by simp only [slat,Fin.prod_univ_succAbove _ i]) (R fun a => V a a)
  --> h2 : HI (fun x => ∑ i, Vn (x i) * slat s u x ^ 2) (N * ∑ a, V a a)
  have h3 := (hi_sum univ fun i _ => hi_sum univ fun j _ => slat2 s o oo i j h).cv (fun _ => rfl) (b := N*∑ a, ∑ b, (K a a b b-if s a ↔ s b then K a b b a else 0)) (by
    --> ⊢ N * … = ∑ i, ∑ i_1, ∑ σ, sgn s σ * sgn s σ * (K (σ i) (σ i) (σ i_1) (σ i_1) - if s (σ i) ↔ s (σ i_1) then K (σ i) (σ i_1) (σ i_1) (σ i) else 0)
    rw [R]; refine sum_congr rfl fun i _ => ?_; rw [sum_comm]; refine sum_congr rfl fun σ _ => ?_; rw [mul_sum]; /-> i : Fin (n + 2);  x✝¹ : i ∈ univ;  σ : Perm (Fin (n + 2));  x✝ : σ ∈ univ  ⊢ ∑ i_1, sgn s σ * sgn s σ * (K (σ i) (σ i) i_1 i_1 - if s (σ i) ↔ s i_1 then K (σ i) i_1 i_1 (σ i) else 0) = ∑ x, sgn s σ * sgn s σ * (K (σ i) (σ i) (σ x) (σ x) - if s (σ i) ↔ s (σ x) then K (σ i) (σ x) (σ x) (σ i) else 0) -/ exact (Equiv.sum_comp σ _).symm)
  --> h3 : HI (fun x => ∑ i, ∑ i_1, 1 / ‖x i - x i_1‖ * slat s u x ^ 2) (N * ∑ a, ∑ b, (K a a b b - if s a ↔ s b then K a b b a else 0))
  have h4 := ((h2.add (h3.mul (1/2))).sub (h0.mul E)).cv (g := fun x => (Cl x-E)*slat s u x^2) (fun x => by simp only [Cl,← sum_mul]; ring) rfl
  --> h4 : HI (fun x => (Cl x - E) * slat s u x ^ 2) (N * ∑ a, V a a + 1 / 2 * (N * ∑ a, ∑ b, (K a a b b - if s a ↔ s b then K a b b a else 0)) - E * N)
  have h5 := (hi_sum univ fun i _ => hi_sum univ fun k _ => h1 i k).cv (fun _ => rfl) (b := N*∑ a, ∑ k, T k a a) (by
    --> ⊢ N * ∑ a, ∑ k, T k a a = ∑ i, ∑ i_1, ∑ σ, sgn s σ * sgn s σ * T i_1 (σ i) (σ i)
    rw [R]; refine sum_congr rfl fun i _ => ?_; rw [sum_comm]; /-> i : Fin (n + 2);  x✝ : i ∈ univ  ⊢ ∑ σ, sgn s σ * sgn s σ * ∑ k, T k (σ i) (σ i) = ∑ y, ∑ x, sgn s y * sgn s y * T x (y i) (y i) -/ simp only [mul_sum])
  --> h5 : HI (fun x => ∑ i, ∑ i_1, Dd (slat s u) i i_1 x ^ 2) (N * ∑ a, ∑ k, T k a a)
  have := (L.cut S (slat_anti s u) h0.1 (fun i k => (h1 i k).1) h4.1).trans_eq ((h5.mul (1/2)).add h4).2
  --> this : 0 ≤ 1 / 2 * (N * ∑ a, ∑ k, T k a a) + (N * ∑ a, V a a + 1 / 2 * (N * ∑ a, ∑ b, (K a a b b - if s a ↔ s b then K a b b a else 0)) - E * N)
  refine le_of_mul_le_mul_left ?_ N0
  --> ⊢ N * E ≤ N * (∑ a, (1 / 2 * ∑ k, T k a a + V a a) + …)
  rw [sum_add_distrib,← mul_sum]; /-> ⊢ N * E ≤ N * (1 / 2 * ∑ i, ∑ k, T k i i + ∑ x, V x x + …) -/ linarith
end
end
noncomputable section
open MeasureTheory Finset Real Numerics
set_option maxHeartbeats 1000000
lemma coord_d (y : Space) (k j) : HasDerivAt (fun t : ℝ => (y+t•ek k) j) (if j=k then 1 else 0) 0 := by
  simpa [ek] using ((hasDerivAt_id' (0:ℝ)).mul_const (ek k j)).const_add (y j)
lemma ga_d (a C y k) : HasDerivAt (fun t : ℝ => ga a C (y+t•ek k)) (-2*a*(y k-C k)*ga a C y) 0 := by
  refine ((HasDerivAt.fun_sum (u := univ) fun j _ => ((coord_d y k j).sub_const (C j)).fun_pow 2).const_mul (-a)).exp.congr_deriv ?_
  --> ⊢ rexp (-a * ∑ i, ((y + 0 • ek k).ofLp i - C i) ^ 2) * (-a * ∑ i, ↑2 * ((y + 0 • ek k).ofLp i - C i) ^ (2 - 1) * if i = k then 1 else 0) = -2 * a * (y.ofLp k - C k) * ga a C y
  simp [ga,q2]; /-> ⊢ rexp (-(a * ∑ x, (y.ofLp x - C x) ^ 2)) * (a * (2 * (y.ofLp k - C k))) = 2 * a * (y.ofLp k - C k) * rexp (-(a * ∑ x, (y.ofLp x - C x) ^ 2)) -/ ring
def bil (M : ℕ → ℕ → ℝ) (u v : ℕ → ℝ) := ∑ p ∈ range nb, ∑ q ∈ range nb, u p*v q*M p q
lemma ov_s (p q) : ov p q = ov q p := by
  have : d2 p q = d2 q p := sum_congr rfl fun _ _ => by ring
  rw [ov,ov,this,add_comm,mul_comm (ba p)]
lemma bil_s (u v) : bil ov u v = bil ov v u := by
  rw [bil,sum_comm]; /-> ⊢ ∑ y ∈ range nb, ∑ x ∈ range nb, u x * v y * ov x y = bil ov v u -/ exact sum_congr rfl fun _ _ => sum_congr rfl fun _ _ => by rw [ov_s]; /-> x✝³ : ℕ;  x✝² : x✝³ ∈ range nb;  x✝¹ : ℕ;  x✝ : x✝¹ ∈ range nb  ⊢ u x✝¹ * v x✝³ * ov x✝³ x✝¹ = v x✝³ * u x✝¹ * ov x✝³ x✝¹ -/ ring
lemma gs_o (F : Facts) (k : ℕ) : ∀ a b, a < 10 → k ≤ a → b < k → b/5=a/5 → bil ov (gs k a) (gs b b) = 0 := by
  induction k with
  --> ⊢ ∀ (a b : ℕ), a < 10 → 0 ≤ a → b < 0 → b / 5 = a / 5 → bil ov (gs 0 a) (gs b b) = 0
  | zero => simp
  | succ k ih =>
    --> ih : ∀ (a b : ℕ), a < 10 → k ≤ a → b < k → b / 5 = a / 5 → bil ov (gs k a) (gs b b) = 0
    --> ⊢ ∀ (a b : ℕ), a < 10 → k + 1 ≤ a → b < k + 1 → b / 5 = a / 5 → bil ov (gs (k + 1) a) (gs b b) = 0
    intro a b ha ka bk s
    --> a b : ℕ;  ha : a < 10;  ka : k + 1 ≤ a;  bk : b < k + 1;  s : b / 5 = a / 5
    by_cases e : k/5=a/5
    --> e : k / 5 = a / 5
    · have g r : gs (k+1) a r = gs k a r-bil ov (gs k a) (gs k k)/nrm k*gs k k r := by
        rw [gs,if_neg k.succ_ne_zero,if_pos ⟨ka,e⟩]; /-> ⊢ gs (k + 1 - 1) a r - ((∑ p ∈ range nb, ∑ q ∈ range nb, gs (k + 1 - 1) a p * gs (k + 1 - 1) (k + 1 - 1) q * ov p q) / ∑ p ∈ range nb, ∑ q ∈ range nb, gs (k + 1 - 1) (k + 1 - 1) p * gs (k + 1 - 1) (k + 1 - 1) q * ov p q) * gs (k + 1 - 1) (k + 1 - 1) r = … -/ rfl
      have : bil ov (gs (k+1) a) (gs b b) = bil ov (gs k a) (gs b b)-bil ov (gs k a) (gs k k)/nrm k*bil ov (gs k k) (gs b b) := by
        generalize bil ov (gs k a) (gs k k)/nrm k = t at *
        --> t : ℝ;  g : ∀ (r : ℕ), gs (k + 1) a r = gs k a r - t * gs k k r
        --> ⊢ bil ov (gs (k + 1) a) (gs b b) = bil ov (gs k a) (gs b b) - t * bil ov (gs k k) (gs b b)
        simp only [bil,g,sub_mul,sum_sub_distrib,mul_sum,mul_assoc]
      rw [this]; by_cases l : b=k
      --> l : b = k
      --> ⊢ bil ov (gs k a) (gs b b) - bil ov (gs k a) (gs k k) / nrm k * bil ov (gs k k) (gs b b) = 0
      · rw [l,show bil ov (gs k k) (gs k k) = nrm k from rfl,div_mul_cancel₀ _ (f_nrm F k (by omega)).ne',sub_self]
      --> l : ¬b = k
      --> ⊢ bil ov (gs k a) (gs b b) - bil ov (gs k a) (gs k k) / nrm k * bil ov (gs k k) (gs b b) = 0
      · rw [ih a b ha (by omega) (by omega) s,ih k b (by omega) le_rfl (by omega) (by omega)]; /-> ⊢ 0 - bil ov (gs k a) (gs k k) / nrm k * 0 = 0 -/ simp
    --> e : ¬k / 5 = a / 5
    · have : gs (k+1) a = gs k a := by ext r; rw [gs,if_neg k.succ_ne_zero,if_neg fun h => e h.2]; /-> r : ℕ  ⊢ gs (k + 1 - 1) a r = gs k a r -/ rfl
      rw [this]; /-> ⊢ bil ov (gs k a) (gs b b) = 0 -/ exact ih a b ha (by omega) (by omega) s
lemma co_o (F : Facts) {a b} (ha : a < 10) (hb : b < 10) (s : a/5=b/5) : bil ov (co a) (co b) = if a=b then 1 else 0 := by
  have : bil ov (co a) (co b) = bil ov (gs a a) (gs b b)/(√(nrm a)*√(nrm b)) := by
    simp only [bil,co,sum_div]; /-> ⊢ ∑ p ∈ range nb, ∑ q ∈ range nb, gs a a p / √(nrm a) * (gs b b q / √(nrm b)) * ov p q = ∑ x ∈ range nb, ∑ i ∈ range nb, gs a a x * gs b b i * ov x i / (√(nrm a) * √(nrm b)) -/ exact sum_congr rfl fun _ _ => sum_congr rfl fun _ _ => by ring
  rw [this]; rcases lt_trichotomy a b with h|rfl|h
  --> h : a < b  ⊢ bil ov (gs a a) (gs b b) / (√(nrm a) * √(nrm b)) = if a = b then 1 else 0
  · rw [bil_s,gs_o F b b a hb le_rfl h s]; /-> ⊢ 0 / (√(nrm a) * √(nrm b)) = if a = b then 1 else 0 -/ simp [h.ne]
  --> hb : a < 10;  s : a / 5 = a / 5
  --> this : bil ov (co a) (co a) = bil ov (gs a a) (gs a a) / (√(nrm a) * √(nrm a))
  --> ⊢ bil ov (gs a a) (gs a a) / (√(nrm a) * √(nrm a)) = if a = a then 1 else 0
  · rw [mul_self_sqrt (f_nrm F a ha).le,if_pos rfl]; /-> ⊢ bil ov (gs a a) (gs a a) / nrm a = 1 -/ exact div_self (f_nrm F a ha).ne'
  --> h : b < a  ⊢ bil ov (gs a a) (gs b b) / (√(nrm a) * √(nrm b)) = if a = b then 1 else 0
  · rw [gs_o F a a b ha le_rfl h s.symm]; simp [h.ne']
lemma hi_bil {X : Type} [MeasureSpace X] {w : X → ℝ} {g : ℕ → X → ℝ} {M : ℕ → ℕ → ℝ} (h : ∀ p < nb, ∀ q < nb, HI (fun x => w x*(g p x*g q x)) (M p q)) (u v : ℕ → ℝ) :
    HI (fun x => w x*((∑ p ∈ range nb, u p*g p x)*∑ p ∈ range nb, v p*g p x)) (bil M u v) := by
  simp only [sum_mul_sum]; simp only [mul_sum]
  --> ⊢ HI (fun x => ∑ x_1 ∈ range nb, ∑ i ∈ range nb, w x * (u x_1 * g x_1 x * (v i * g i x))) (bil M u v)
  exact hi_sum _ fun p a => hi_sum _ fun q b => ((h p (mem_range.1 a) q (mem_range.1 b)).mul _).cv (fun x => by ring) rfl
lemma two_eq (a b c d) (h : c/5=d/5) : two a b c d = bil (fun p q => bil (eri p q) (co c) (co d)) (co a) (co b) := by
  have P p q : pc p q = pc q p := by ext k; /-> k : ℕ  ⊢ pc p q k = pc q p k -/ simp only [pc,add_comm]
  have A p q r s : eri (min p q) (max p q) r s = eri p q r s := by
    rcases le_total p q with h|h <;> simp [h]; /-> h : q ≤ p  ⊢ eri q p r s = eri p q r s -/ simp only [eri,P q p,ov_s q p,add_comm (ba q) (ba p)]
  have B p q r s : eri r s (min p q) (max p q) = eri r s p q := by
    rcases le_total p q with h|h <;> simp [h]; /-> h : q ≤ p  ⊢ eri r s q p = eri r s p q -/ simp only [eri,P q p,ov_s q p,add_comm (ba q) (ba p)]
  simp only [two,half,ER,min_le_max,h,and_self,if_true,A,B,bil,mul_sum,mul_assoc]
lemma trial (F : Facts) {E} (L : Low (fun i : Fin 10 => i.val < 5) E) : E ≤ Etr := by
  let C p : Fin 3 → ℝ := fun k => bc p k
  let g p := ga (ba p) (C p)
  have pos {p q} (a : p < nb) (b : q < nb) := add_pos (f_ba F p a) (f_ba F q b)
  --> pos : ∀ {p q : ℕ}, p < nb → q < nb → 0 < ba p + ba q
  have D p q : d2 p q = q2 (C p) (C q) := sum_range _
  have O p q : ov p q = ovl (ba p) (ba q) (q2 (C p) (C q)) := by rw [ov,D]; /-> ⊢ gv (ba p + ba q) * rexp (-(ba p * ba q / (ba p + ba q)) * q2 (C p) (C q)) = ovl (ba p) (ba q) (q2 (C p) (C q)) -/ rfl
  have M {p q} (a : p < nb) (b : q < nb) x : g p x*g q x = exp (-(ba p*ba q/(ba p+ba q))*d2 p q)*ga (ba p+ba q) (fun k => pc p q k) x := by rw [D]; /-> ⊢ g p x * g q x = rexp (-(ba p * ba q / (ba p + ba q)) * q2 (C p) (C q)) * … -/ exact ga_mul (pos a b) _ _ _
  have h0 := hi_bil (w := fun _ => 1) (g := g) (M := ov) fun p a q b => (gg0 (pos a b) _ _).cv (fun _ => one_mul _) (O p q)
  --> h0 : ∀ (u v : ℕ → ℝ), HI (fun x => 1 * ((∑ p ∈ range nb, u p * g p x) * ∑ p ∈ range nb, v p * g p x)) (bil ov u v)
  have h1 k := hi_bil (w := fun _ => 1) (g := fun p (y : Space) => -2*ba p*(y k-C p k)*g p y) (M := fun p q => ov p q*(2*(ba p*ba q/(ba p+ba q))-4*(ba p*ba q/(ba p+ba q))^2*(C p k-C q k)^2)) fun p a q b => (gg2 (pos a b) (C p) (C q) k 0 (-2*ba p) 0 (-2*ba q)).cv (fun _ => by simp only [g]; ring) (by have := pos a b; rw [O]; field_simp; /-> k : Fin 3;  p : ℕ;  a : p < nb;  q : ℕ;  b : q < nb;  this : 0 < ba p + ba q  ⊢ ovl (ba p) (ba q) (q2 (C p) (C q)) * ba p * ba q * (2 * (ba p + ba q) - ba p * ba q * 4 * (C p k - C q k) ^ 2) = ovl (ba p) (ba q) (q2 (C p) (C q)) * (((ba p + ba q) * 0 + -(2 * ba p * ba q * (C q k - C p k))) * ((ba p + ba q) * 0 - -(2 * ba p * ba q * (C q k - C p k))) + 2 * ba p * ba q * (ba p + ba q)) -/ ring)
  --> h1 : ∀ (k : Fin 3) (u v : ℕ → ℝ), HI (fun x => 1 * ((∑ p ∈ range nb, u p * (-2 * ba p * (x.ofLp k - C p k) * g p x)) * ∑ p ∈ range nb, v p * (-2 * ba p * (x.ofLp k - C p k) * g p x))) (bil (fun p q => ov p q * (2 * (ba p * ba q / (ba p + ba q)) - 4 * (ba p * ba q / (ba p + ba q)) ^ 2 * (C p k - C q k) ^ 2)) u v)
  have N {p q} (a : p < nb) (b : q < nb) (z : ℝ) : HI (fun x : Space => 1/‖x-!₂[0,0,z]‖*(g p x*g q x)) (nuc p q z) :=
    ((coul1 (pos a b) (fun k => pc p q k) !₂[0,0,z]).mul (exp (-(ba p*ba q/(ba p+ba q))*d2 p q))).cv (fun x => by rw [M a b]; ring) (by simp [nuc,ov,q2,Fin.sum_univ_three]; /-> p q : ℕ;  a : p < nb;  b : q < nb;  z : ℝ  ⊢ gv (ba p + ba q) * rexp (-(ba p * ba q / (ba p + ba q) * d2 p q)) * cou (ba p + ba q) (pc p q 0 ^ 2 + pc p q 1 ^ 2 + (pc p q 2 - z) ^ 2) = rexp (-(ba p * ba q / (ba p + ba q) * d2 p q)) * (gv (ba p + ba q) * cou (ba p + ba q) (pc p q 0 ^ 2 + pc p q 1 ^ 2 + (pc p q 2 - z) ^ 2)) -/ ring)
  have h2 := hi_bil (w := Vn) (g := g) (M := fun p q => -6*nuc p q (-1.274)+ -6*nuc p q 1.274) fun p a q b => (((N a b (-1.274)).mul (-6)).add ((N a b 1.274).mul (-6))).cv (fun _ => by unfold Vn; ring) rfl
  --> h2 : ∀ (u v : ℕ → ℝ), HI (fun x => Vn x * ((∑ p ∈ range nb, u p * g p x) * ∑ p ∈ range nb, v p * g p x)) (bil (fun p q => -6 * nuc p q (-1.274) + -6 * nuc p q 1.274) u v)
  have h3 {p q} (a : p < nb) (b : q < nb) := hi_bil (w := fun x : Space × Space => 1/‖x.1-x.2‖*(g p x.1*g q x.1)) (g := fun p x => g p x.2) (M := eri p q) fun r c s d =>
    ((coul2 (pos a b) (pos c d) (fun k => pc p q k) (fun k => pc r s k)).mul (exp (-(ba p*ba q/(ba p+ba q))*d2 p q)*exp (-(ba r*ba s/(ba r+ba s))*d2 r s))).cv (fun x => by simp only [M a b,M c d]; ring) (by simp only [eri,ov,q2,sum_range]; /-> p q : ℕ;  a : p < nb;  b : q < nb;  r : ℕ;  c : r < nb;  s : ℕ;  d : s < nb  ⊢ (long) -/ ring)
  --> h3 : ∀ {p q : ℕ}, p < nb → q < nb → ∀ (u v : ℕ → ℝ), HI (fun x => 1 / ‖x.1 - x.2‖ * (g p x.1 * g q x.1) * ((∑ p ∈ range nb, u p * g p x.2) * ∑ p ∈ range nb, v p * g p x.2)) (bil (eri p q) u v)
  have h4 (u v : ℕ → ℝ) := hi_bil (w := fun x : Space × Space => 1/‖x.1-x.2‖*((∑ p ∈ range nb, u p*g p x.2)*∑ p ∈ range nb, v p*g p x.2)) (g := fun p x => g p x.1) (M := fun p q => bil (eri p q) u v) fun p a q b => (h3 a b u v).cv (fun _ => by ring) rfl
  --> h4 : ∀ (u v u_1 v_1 : ℕ → ℝ), HI (fun x => 1 / ‖x.1 - x.2‖ * ((∑ p ∈ range nb, u p * g p x.2) * ∑ p ∈ range nb, v p * g p x.2) * ((∑ p ∈ range nb, u_1 p * g p x.1) * ∑ p ∈ range nb, v_1 p * g p x.1)) (bil (fun p q => bil (eri p q) u v) u_1 v_1)
  refine (Low.hf (n := 8) _ (u := fun a y => ∑ p ∈ range nb, co a p*g p y) (O := fun a b => bil ov (co a) (co b)) (fun a b => by simpa only [one_mul] using h0 (co a) (co b))
    (fun a b s => by rw [co_o F a.2 b.2 (by omega)]; simp only [Fin.val_inj]) L (fun a => by fun_prop)
    (fun k a y => HasDerivAt.fun_sum fun p _ => (ga_d _ _ y k).const_mul _) (fun k a b => h1 k (co a) (co b)) (fun a b => h2 (co a) (co b))
    (K := fun a b c d => bil (fun p q => bil (eri p q) (co c) (co d)) (co a) (co b)) (fun a b c d => (h4 (co c) (co d) (co a) (co b)).cv (fun _ => by ring) rfl)).trans (le_of_eq_of_le ?_ (f_hf F))
  simp only [sum_range (n := 10)]
  refine congrArg₂ _ (sum_congr rfl fun a _ => ?_) ?_
  --> a : Fin (8 + 2);  x✝ : a ∈ univ
  --> ⊢ 1 / 2 * ∑ k, bil (fun p q => ov p q * (2 * (ba p * ba q / (ba p + ba q)) - 4 * (ba p * ba q / (ba p + ba q)) ^ 2 * (C p k - C q k) ^ 2)) (co ↑a) (co ↑a) + bil (fun p q => -6 * nuc p q (-1.274) + -6 * nuc p q 1.274) (co ↑a) (co ↑a) = one ↑a
  · simp only [Fin.sum_univ_three]; simp only [bil,Numerics.one,← sum_add_distrib,mul_sum]
    refine sum_congr rfl fun p _ => sum_congr rfl fun q _ => ?_
    --> p : ℕ;  x✝¹ : p ∈ range nb;  q : ℕ;  x✝ : q ∈ range nb  ⊢ (long)
    simp only [kin,D,q2,Fin.sum_univ_three]; ring
  --> ⊢ 1 / 2 * ∑ a, ∑ b, (bil (fun p q => bil (eri p q) (co ↑b) (co ↑b)) (co ↑a) (co ↑a) - if ↑a < 5 ↔ ↑b < 5 then bil (fun p q => bil (eri p q) (co ↑b) (co ↑a)) (co ↑a) (co ↑b) else 0) = (∑ i, ∑ i_1, (two ↑i ↑i ↑i_1 ↑i_1 - if ↑i / 5 = ↑i_1 / 5 then two ↑i ↑i_1 ↑i_1 ↑i else 0)) / 2
  · rw [one_div_mul_eq_div]; refine congrArg (·/2) (sum_congr rfl fun a _ => sum_congr rfl fun b _ => ?_)
    --> a : Fin (8 + 2);  x✝¹ : a ∈ univ;  b : Fin (8 + 2);  x✝ : b ∈ univ
    --> ⊢ … = two ↑a ↑a ↑b ↑b - if ↑a / 5 = ↑b / 5 then two ↑a ↑b ↑b ↑a else 0
    rw [two_eq _ _ _ _ rfl]; by_cases e : a.val/5=b.val/5
    --> e : ↑a / 5 = ↑b / 5  ⊢ … = bil (fun p q => bil (eri p q) (co ↑b) (co ↑b)) (co ↑a) (co ↑a) - …
    · rw [if_pos e,if_pos (by omega),two_eq _ _ _ _ e.symm]
    --> e : ¬↑a / 5 = ↑b / 5  ⊢ … = bil (fun p q => bil (eri p q) (co ↑b) (co ↑b)) (co ↑a) (co ↑a) - …
    · rw [if_neg e,if_neg (by omega)]
end
noncomputable section
open MeasureTheory Finset Real
set_option maxHeartbeats 1000000
def AX : Ax := ⟨cosh,sinh,1,continuous_sinh,hasDerivAt_cosh,fun u => by rw [sinh_sq,one_mul],le_rfl⟩
def AY : Ax := ⟨fun v => -cos v,sin,-1,continuous_sin,fun v => by simpa using (hasDerivAt_cos v).fun_neg,fun u => by rw [sin_sq]; ring,by norm_num⟩
def pm (u v t : ℝ) : Space := (1.274*sinh u*sin v*cos t)•ek 0+(1.274*sinh u*sin v*sin t)•ek 1+(-1.274*cosh u*cos v)•ek 2
def pu (u v t : ℝ) : Space := (1.274*cosh u*sin v*cos t)•ek 0+(1.274*cosh u*sin v*sin t)•ek 1+(-1.274*sinh u*cos v)•ek 2
def pv (u v t : ℝ) : Space := (1.274*sinh u*cos v*cos t)•ek 0+(1.274*sinh u*cos v*sin t)•ek 1+(-1.274*cosh u* -sin v)•ek 2
def pt (u v t : ℝ) : Space := (1.274*sinh u*sin v* -sin t)•ek 0+(1.274*sinh u*sin v*cos t)•ek 1
def JJ (u v : ℝ) := cosh u^2-cos v^2
lemma JJ_eq (u v) : JJ u v = sinh u^2+sin v^2 := by rw [JJ,sinh_sq,sin_sq]; /-> ⊢ cosh u ^ 2 - cos v ^ 2 = cosh u ^ 2 - 1 + (1 - cos v ^ 2) -/ ring
lemma pm_u (u v t) : HasDerivAt (pm · v t) (pu u v t) u :=
  ((((((hasDerivAt_sinh u).const_mul _).mul_const _).mul_const _).smul_const _).fun_add (((((hasDerivAt_sinh u).const_mul _).mul_const _).mul_const _).smul_const _)).fun_add ((((hasDerivAt_cosh u).const_mul _).mul_const _).smul_const _)
lemma pm_v (u v t) : HasDerivAt (pm u · t) (pv u v t) v :=
  (((((hasDerivAt_sin v).const_mul _).mul_const _).smul_const _).fun_add ((((hasDerivAt_sin v).const_mul _).mul_const _).smul_const _)).fun_add (((hasDerivAt_cos v).const_mul _).smul_const _)
lemma pm_t (u v t) : HasDerivAt (pm u v ·) (pt u v t) t :=
  ((((hasDerivAt_cos t).const_mul _).smul_const _).fun_add (((hasDerivAt_sin t).const_mul _).smul_const _)).add_const _
lemma pm0 (u v t) : pm u v t 0 = 1.274*sinh u*sin v*cos t := by simp [pm,ek]
lemma pm1 (u v t) : pm u v t 1 = 1.274*sinh u*sin v*sin t := by simp [pm,ek]
lemma pm2 (u v t) : pm u v t 2 = -1.274*cosh u*cos v := by simp [pm,ek]
lemma pmP (u v t) : pm u v t 0^2+pm u v t 1^2 = (1.274*sinh u*sin v)^2 := by simp only [pm0,pm1,mul_pow,sin_sq t]; /-> ⊢ 1.274 ^ 2 * sinh u ^ 2 * sin v ^ 2 * cos t ^ 2 + 1.274 ^ 2 * sinh u ^ 2 * sin v ^ 2 * (1 - cos t ^ 2) = 1.274 ^ 2 * sinh u ^ 2 * sin v ^ 2 -/ ring
lemma pm_gr (φ : Space → ℝ) (y u v t) (a : sinh u ≠ 0) (b : sin v ≠ 0) : 1.274^2*JJ u v*gr1 φ y = fderiv ℝ φ y (pu u v t)^2+fderiv ℝ φ y (pv u v t)^2+(1/sinh u^2+1/sin v^2)*fderiv ℝ φ y (pt u v t)^2 := by
  simp only [gr1,Fin.sum_univ_three,pu,pv,pt,map_add,map_smul,smul_eq_mul,JJ_eq]
  generalize (1.274:ℝ) = c
  --> c : ℝ  ⊢ (long)
  field_simp; ring_nf; simp only [cosh_sq,cos_sq']; ring
abbrev R3 := Fin 3 → ℝ
def pmap (p : R3) : R3 := (pm (p 2) (p 1) (p 0)).ofLp
lemma pmap_d : Differentiable ℝ pmap := by
  refine differentiable_pi.2 fun i => ?_; simp only [pmap,pm,PiLp.add_apply,PiLp.smul_apply]; /-> i : Fin 3  ⊢ Differentiable ℝ fun x => (1.274 * sinh (x 2) * sin (x 1) * cos (x 0)) • (ek 0).ofLp i + (1.274 * sinh (x 2) * sin (x 1) * sin (x 0)) • (ek 1).ofLp i + (-1.274 * cosh (x 2) * cos (x 1)) • (ek 2).ofLp i -/ fun_prop
lemma pmap_det (p : R3) : |(fderiv ℝ pmap p).det| = |1.274^3*(sin (p 1)*(sinh (p 2)*JJ (p 2) (p 1)))| := by
  have D j : HasDerivAt (fun t => pmap (Function.update p j t)) (fderiv ℝ pmap p (Pi.single j 1)) (p j) := (pmap_d p).hasFDerivAt.comp_hasDerivAt_of_eq _ (hasDerivAt_update p j (p j)) (by simp)
  have O {f : ℝ → Space} {d t} (h : HasDerivAt f d t) : HasDerivAt (fun t => (f t).ofLp) d.ofLp t := (EuclideanSpace.equiv (Fin 3) ℝ).hasFDerivAt.comp_hasDerivAt t h
  have a := (D 0).unique (O (pm_t (p 2) (p 1) (p 0)))
  --> a : (fderiv ℝ pmap p) (Pi.single 0 1) = (pt (p 2) (p 1) (p 0)).ofLp
  have b := (D 1).unique (O (pm_v (p 2) (p 1) (p 0)))
  --> b : (fderiv ℝ pmap p) (Pi.single 1 1) = (pv (p 2) (p 1) (p 0)).ofLp
  have c := (D 2).unique (O (pm_u (p 2) (p 1) (p 0)))
  --> c : (fderiv ℝ pmap p) (Pi.single 2 1) = (pu (p 2) (p 1) (p 0)).ofLp
  rw [ContinuousLinearMap.det,← LinearMap.det_toMatrix',Matrix.det_fin_three]
  simp only [LinearMap.toMatrix'_apply,ContinuousLinearMap.coe_coe,a,b,c]
  congr 1; simp [pu,pv,pt,ek,JJ_eq]; ring_nf; simp only [cosh_sq,cos_sq']; ring
lemma cosh_c (u v : ℝ) : Complex.cos (v+u*Complex.I) = ⟨cos v*cosh u,-(sin v*sinh u)⟩ := by
  rw [Complex.cos_add_mul_I,Complex.mk_eq_add_mul_I]; push_cast; /-> ⊢ Complex.cos ↑v * Complex.cosh ↑u - Complex.sin ↑v * Complex.sinh ↑u * Complex.I = Complex.cos ↑v * Complex.cosh ↑u + -(Complex.sin ↑v * Complex.sinh ↑u) * Complex.I -/ ring
lemma pm_surj (x : Space) : ∃ u v t, 0 ≤ u ∧ v ∈ Set.Icc 0 π ∧ t ∈ Set.Icc (-π) π ∧ pm u v t = x := by
  let w : ℂ := ⟨x 0,x 1⟩
  obtain ⟨z,h⟩ := Complex.cos_surjective ⟨-x 2/1.274,-(‖w‖/1.274)⟩
  --> z : ℂ;  h : Complex.cos z = { re := -x.ofLp 2 / 1.274, im := -(‖w‖ / 1.274) }
  rw [← z.re_add_im,cosh_c,Complex.mk.injEq,neg_inj] at h
  --> h : cos z.re * cosh z.im = -x.ofLp 2 / 1.274 ∧ sin z.re * sinh z.im = ‖w‖ / 1.274
  refine ⟨|z.im|,arccos (cos z.re),w.arg,abs_nonneg _,⟨arccos_nonneg _,arccos_le_pi _⟩,⟨w.neg_pi_lt_arg.le,w.arg_le_pi⟩,?_⟩
  --> ⊢ pm |z.im| (arccos (cos z.re)) w.arg = x
  have e : 1.274*sinh |z.im| *sin (arccos (cos z.re)) = ‖w‖ := by
    rw [sin_arccos,← sin_sq,sqrt_sq_eq_abs,← abs_sinh,mul_assoc,← abs_mul,mul_comm (sinh _),h.2,abs_of_nonneg (by positivity)]; /-> ⊢ 1.274 * (‖w‖ / 1.274) = ‖w‖ -/ ring
  ext k; fin_cases k
  --> ⊢ (pm |z.im| (arccos (cos z.re)) w.arg).ofLp ((fun i => i) ⟨0, ⋯⟩) = x.ofLp ((fun i => i) ⟨0, ⋯⟩)
  · exact (pm0 _ _ _).trans (by rw [e]; /-> ⊢ ‖w‖ * cos w.arg = x.ofLp ((fun i => i) ⟨0, ⋯⟩) -/ exact w.norm_mul_cos_arg)
  --> ⊢ (pm |z.im| (arccos (cos z.re)) w.arg).ofLp ((fun i => i) ⟨1, ⋯⟩) = x.ofLp ((fun i => i) ⟨1, ⋯⟩)
  · exact (pm1 _ _ _).trans (by rw [e]; /-> ⊢ ‖w‖ * sin w.arg = x.ofLp ((fun i => i) ⟨1, ⋯⟩) -/ exact w.norm_mul_sin_arg)
  --> ⊢ (pm |z.im| (arccos (cos z.re)) w.arg).ofLp ((fun i => i) ⟨2, ⋯⟩) = x.ofLp ((fun i => i) ⟨2, ⋯⟩)
  · exact (pm2 _ _ _).trans (by rw [cosh_abs,cos_arccos (neg_one_le_cos _) (cos_le_one _)]; change _ = x 2; /-> ⊢ -1.274 * cosh z.im * cos z.re = x.ofLp 2 -/ linear_combination -1.274*h.1)
def Dom : Set R3 := {p | p 0 ∈ Set.Ioo (-π) π ∧ p 1 ∈ Set.Ioo 0 π ∧ 0 < p 2}
lemma pm_inj : Set.InjOn pmap Dom := by
  rintro p ⟨p0,p1,p2⟩ q ⟨q0,q1,q2⟩ h
  --> p : R3;  p0 : p 0 ∈ Set.Ioo (-π) π;  p1 : p 1 ∈ Set.Ioo 0 π;  p2 : 0 < p 2;  q : R3
  --> q0 : q 0 ∈ Set.Ioo (-π) π;  q1 : q 1 ∈ Set.Ioo 0 π;  q2 : 0 < q 2;  h : pmap p = pmap q  ⊢ p = q
  have sp := sin_pos_of_mem_Ioo p1; have sq := sin_pos_of_mem_Ioo q1
  --> sp : 0 < sin (p 1);  sq : 0 < sin (q 1)
  have a : 1.274*sinh (p 2)*sin (p 1) = 1.274*sinh (q 2)*sin (q 1) := by
    rw [← sq_eq_sq₀ (by positivity) (by positivity),← pmP _ _ (p 0),← pmP _ _ (q 0)]; /-> ⊢ (pm (p 2) (p 1) (p 0)).ofLp 0 ^ 2 + (pm (p 2) (p 1) (p 0)).ofLp 1 ^ 2 = (pm (q 2) (q 1) (q 0)).ofLp 0 ^ 2 + (pm (q 2) (q 1) (q 0)).ofLp 1 ^ 2 -/ exact congrArg (fun x : R3 => x 0^2+x 1^2) h
  have h0 := congrFun h 0; have h1 := congrFun h 1; have h2 := congrFun h 2
  --> h0 : pmap p 0 = pmap q 0;  h1 : pmap p 1 = pmap q 1;  h2 : pmap p 2 = pmap q 2
  simp only [pmap,pm0,pm1,pm2,a] at h0 h1 h2
  --> h0 : 1.274 * sinh (q 2) * sin (q 1) * cos (p 0) = 1.274 * sinh (q 2) * sin (q 1) * cos (q 0)
  --> h1 : 1.274 * sinh (q 2) * sin (q 1) * sin (p 0) = 1.274 * sinh (q 2) * sin (q 1) * sin (q 0)
  --> h2 : -1.274 * cosh (p 2) * cos (p 1) = -1.274 * cosh (q 2) * cos (q 1)
  have h0 := mul_left_cancel₀ (by positivity) h0; have h1 := mul_left_cancel₀ (by positivity) h1
  --> h0 : cos (p 0) = cos (q 0);  h1 : sin (p 0) = sin (q 0)
  have e0 : p 0 = q 0 := by
    have := congrArg Real.Angle.toReal (Real.Angle.cos_sin_inj h0 h1)
    --> this : (↑(p 0)).toReal = (↑(q 0)).toReal
    rwa [Real.Angle.toReal_coe_eq_self_iff.2 ⟨p0.1,p0.2.le⟩,Real.Angle.toReal_coe_eq_self_iff.2 ⟨q0.1,q0.2.le⟩] at this
  have b : (sinh (p 2)*sin (p 1))^2 = (sinh (q 2)*sin (q 1))^2 := by congr 1; /-> ⊢ sinh (p 2) * sin (p 1) = sinh (q 2) * sin (q 1) -/ linarith
  have c : cosh (p 2)*cos (p 1) = cosh (q 2)*cos (q 1) := by linarith
  have c2 := congrArg (·^2) c
  --> c2 : (cosh (p 2) * cos (p 1)) ^ 2 = (cosh (q 2) * cos (q 1)) ^ 2
  simp only [mul_pow,sinh_sq,sin_sq] at b c2
  --> b : (cosh (p 2) ^ 2 - 1) * (1 - cos (p 1) ^ 2) = (cosh (q 2) ^ 2 - 1) * (1 - cos (q 1) ^ 2)
  --> c2 : cosh (p 2) ^ 2 * cos (p 1) ^ 2 = cosh (q 2) ^ 2 * cos (q 1) ^ 2
  have n1 u v : 0 ≤ cosh u+cos v := by linarith [one_le_cosh u,neg_one_le_cos v]
  have n2 u v : 0 ≤ cosh u-cos v := by linarith [one_le_cosh u,cos_le_one v]
  have d := (sq_eq_sq₀ (n1 (p 2) (p 1)) (n1 (q 2) (q 1))).1 (by linarith)
  --> d : cosh (p 2) + cos (p 1) = cosh (q 2) + cos (q 1)
  have e := (sq_eq_sq₀ (n2 (p 2) (p 1)) (n2 (q 2) (q 1))).1 (by linarith)
  --> e : cosh (p 2) - cos (p 1) = cosh (q 2) - cos (q 1)
  have e1 : p 1 = q 1 := injOn_cos ⟨p1.1.le,p1.2.le⟩ ⟨q1.1.le,q1.2.le⟩ (by linarith)
  have e2 : p 2 = q 2 := cosh_strictMonoOn.injOn p2.le q2.le (by linarith)
  ext k; /-> k : Fin 3  ⊢ p k = q k -/ fin_cases k <;> assumption
def Bx (A B : Av) : Set R3 := {p | p 0 ∈ Set.Ioo (-π) π ∧ p 1 ∈ Set.Ioo B.a B.b ∧ p 2 ∈ Set.Ioo A.a A.b}
def Cell (A B : Av) : Set Space := WithLp.ofLp ⁻¹' (pmap '' Bx A B)
lemma bx_m (A B) : MeasurableSet (Bx A B) := (measurableSet_Ioo.preimage (measurable_pi_apply 0)).inter ((measurableSet_Ioo.preimage (measurable_pi_apply 1)).inter (measurableSet_Ioo.preimage (measurable_pi_apply 2)))
lemma cell_m {A B} (h : Bx A B ⊆ Dom) : MeasurableSet (Cell A B) := ((bx_m A B).image_of_continuousOn_injOn pmap_d.continuous.continuousOn (pm_inj.mono h)).preimage (by fun_prop)
def OnC (A B : Av) (P : ℝ → ℝ → Prop) := ∀ u ∈ Set.Ioo A.a A.b, ∀ v ∈ Set.Ioo B.a B.b, P u v
lemma cell_all {A B} {P : Space → Prop} (h : OnC A B fun u v => ∀ t, P (pm u v t)) : ∀ x ∈ Cell A B, P x := by
  rintro x ⟨p,k,e⟩; rw [← WithLp.ofLp_injective 2 e]; /-> x : Space;  p : R3;  k : p ∈ Bx A B;  e : pmap p = x.ofLp  ⊢ P (pm (p 2) (p 1) (p 0)) -/ exact h _ k.2.2 _ k.2.1 _
def av3 (A B : Av) (h : ℝ → ℝ → ℝ → ℝ) := av circ fun t => av B fun v => av A fun u => h u v t
def cV : ℝ := 1.274^3*(2*π)
lemma cV0 : 0 < cV := by unfold cV; /-> ⊢ 0 < 1.274 ^ 3 * (2 * π) -/ positivity
section
variable {A B : Av} {x y x' y' : ℝ} (S : Seg AX A x y) (T : Seg AY B x' y') (D : Bx A B ⊆ Dom)
include S T
lemma bx_int {h : ℝ → ℝ → ℝ → ℝ} (c : Continuous ↿h) : IntegrableOn (fun p : R3 => 1.274^3*(sin (p 1)*(sinh (p 2)*h (p 2) (p 1) (p 0)))) (Bx A B) ∧
    ∫ p in Bx A B, 1.274^3*(sin (p 1)*(sinh (p 2)*h (p 2) (p 1) (p 0))) = cV*((y-x)*(y'-x')*av3 A B h) := by
  let e : R3 ≃ᵐ ℝ × ℝ × ℝ := (MeasurableEquiv.piFinSuccAbove (fun _ => ℝ) 0).trans ((MeasurableEquiv.refl ℝ).prodCongr MeasurableEquiv.finTwoArrow)
  have M : MeasurePreserving e := ((MeasurePreserving.id volume).prod (volume_preserving_finTwoArrow ℝ)).comp (volume_preserving_piFinSuccAbove (fun _ : Fin 3 => ℝ) 0)
  let F (p : ℝ × ℝ × ℝ) := 1.274^3*(AY.m p.2.1*(AX.m p.2.2*h p.2.2 p.2.1 p.1))
  have cF : Continuous F := by fun_prop
  have I : IntegrableOn F (Set.Ioo (-π) π ×ˢ Set.Ioo B.a B.b ×ˢ Set.Ioo A.a A.b) := (cF.continuousOn.integrableOn_compact (isCompact_Icc.prod (isCompact_Icc.prod isCompact_Icc))).mono_set (Set.prod_mono Set.Ioo_subset_Icc_self (Set.prod_mono Set.Ioo_subset_Icc_self Set.Ioo_subset_Icc_self))
  refine ⟨(M.integrableOn_comp_preimage e.measurableEmbedding).2 I,((M.setIntegral_preimage_emb e.measurableEmbedding F _).trans (setIntegral_prod F I)).trans ?_⟩
  --> ⊢ ∫ (x : ℝ) in Set.Ioo (-π) π, ∫ (y : ℝ × ℝ) in Set.Ioo B.a B.b ×ˢ Set.Ioo A.a A.b, F (x, y) ∂volume ∂volume = …
  have J t : ∫ p in Set.Ioo B.a B.b ×ˢ Set.Ioo A.a A.b, F (t,p) = _ := setIntegral_prod (μ := volume) (ν := volume) (fun p => F (t,p)) (((Continuous.continuousOn (by fun_prop)).integrableOn_compact (isCompact_Icc.prod isCompact_Icc)).mono_set (Set.prod_mono Set.Ioo_subset_Icc_self Set.Ioo_subset_Icc_self))
  --> J : ∀ (t : ℝ), ∫ (p : ℝ × ℝ) in Set.Ioo B.a B.b ×ˢ Set.Ioo A.a A.b, F (t, p) = ∫ (x : ℝ) in Set.Ioo B.a B.b, ∫ (y : ℝ) in Set.Ioo A.a A.b, F (t, x, y)
  simp only [J]
  --> ⊢ ∫ (x : ℝ) in Set.Ioo (-π) π, ∫ (x_1 : ℝ) in Set.Ioo B.a B.b, ∫ (y : ℝ) in Set.Ioo A.a A.b, F (x, x_1, y) ∂volume = …
  simp only [F,← integral_Ioc_eq_integral_Ioo,← intervalIntegral.integral_of_le A.ab.le,← intervalIntegral.integral_of_le B.ab.le,← intervalIntegral.integral_of_le (show -π ≤ π from circ.ab.le),intervalIntegral.integral_const_mul,S.eq,T.eq,av_mul]
  --> ⊢ 1.274 ^ 3 * ((y' - x') * ((y - x) * ∫ (x : ℝ) in -π..π, av B fun u => av A fun u_1 => h u_1 u x)) = …
  rw [av3,av.eq_1 circ]; simp only [circ,intervalIntegral.integral_const_mul,cV]; /-> ⊢ … = 1.274 ^ 3 * (2 * π) * ((y - x) * (y' - x') * (1 / (2 * π) * ∫ (x : ℝ) in -π..π, av B fun u => av A fun u_1 => h u_1 u x)) -/ field_simp
include D
lemma cell_cv (g : Space → ℝ) : (Integrable g → IntegrableOn (fun p : R3 => 1.274^3*(sin (p 1)*(sinh (p 2)*(JJ (p 2) (p 1)*g (pm (p 2) (p 1) (p 0)))))) (Bx A B)) ∧
    ∫ x in Cell A B, g x = ∫ p in Bx A B, 1.274^3*(sin (p 1)*(sinh (p 2)*(JJ (p 2) (p 1)*g (pm (p 2) (p 1) (p 0))))) := by
  have d p (_ : p ∈ Bx A B) := (pmap_d p).hasFDerivAt.hasFDerivWithinAt (s := Bx A B)
  --> d : ∀ p ∈ Bx A B, HasFDerivWithinAt pmap (fderiv ℝ pmap p) (Bx A B) p
  have e p (h : p ∈ Bx A B) : |(fderiv ℝ pmap p).det| • g (WithLp.toLp 2 (pmap p)) = 1.274^3*(sin (p 1)*(sinh (p 2)*(JJ (p 2) (p 1)*g (pm (p 2) (p 1) (p 0))))) := by
    have a : 0 < sinh (p 2) := (S.mem _ h.2.2).1
    have b : 0 < sin (p 1) := (T.mem _ h.2.1).1
    rw [pmap_det,abs_of_nonneg (by rw [JJ_eq]; positivity)]; /-> ⊢ (1.274 ^ 3 * (sin (p 1) * (sinh (p 2) * JJ (p 2) (p 1)))) • g (WithLp.toLp 2 (pmap p)) = … -/ simp [pmap,mul_assoc]
  refine ⟨fun i => IntegrableOn.congr_fun ((integrableOn_image_iff_integrableOn_abs_det_fderiv_smul volume (bx_m A B) d (pm_inj.mono D) (fun x => g (WithLp.toLp 2 x))).1 ((PiLp.volume_preserving_toLp (Fin 3)).integrable_comp_of_integrable i).integrableOn) e (bx_m A B),?_⟩
  --> ⊢ ∫ (x : Space) in Cell A B, g x = ∫ (p : R3) in Bx A B, 1.274 ^ 3 * (sin (p 1) * (sinh (p 2) * (JJ (p 2) (p 1) * g (pm (p 2) (p 1) (p 0)))))
  rw [← setIntegral_congr_fun (bx_m A B) e,← integral_image_eq_integral_abs_det_fderiv_smul volume (bx_m A B) d (pm_inj.mono D) (fun x => g (WithLp.toLp 2 x))]
  --> ⊢ ∫ (x : Space) in Cell A B, g x = ∫ (x : R3) in pmap '' Bx A B, g (WithLp.toLp 2 x)
  exact (PiLp.volume_preserving_ofLp (Fin 3)).setIntegral_preimage_emb (MeasurableEquiv.toLp 2 R3).symm.measurableEmbedding (fun x => g (WithLp.toLp 2 x)) _
lemma cell_eq {g : Space → ℝ} {h : ℝ → ℝ → ℝ → ℝ} (c : Continuous ↿h) (k : OnC A B fun u v => ∀ t, JJ u v*g (pm u v t) = h u v t) : ∫ x in Cell A B, g x = cV*((y-x)*(y'-x')*av3 A B h) := by
  rw [(cell_cv S T D g).2,← (bx_int S T c).2]; /-> ⊢ ∫ (p : R3) in Bx A B, 1.274 ^ 3 * (sin (p 1) * (sinh (p 2) * (JJ (p 2) (p 1) * g (pm (p 2) (p 1) (p 0))))) = ∫ (p : R3) in Bx A B, 1.274 ^ 3 * (sin (p 1) * (sinh (p 2) * h (p 2) (p 1) (p 0))) -/ exact setIntegral_congr_fun (bx_m A B) fun p l => by simp only [k _ l.2.2 _ l.2.1 _]
lemma cell_le {g : Space → ℝ} (i : Integrable g) {h : ℝ → ℝ → ℝ → ℝ} (c : Continuous ↿h) (k : OnC A B fun u v => ∀ t, h u v t ≤ JJ u v*g (pm u v t)) : cV*((y-x)*(y'-x')*av3 A B h) ≤ ∫ x in Cell A B, g x := by
  rw [(cell_cv S T D g).2,← (bx_int S T c).2]
  --> ⊢ ∫ (p : R3) in Bx A B, 1.274 ^ 3 * (sin (p 1) * (sinh (p 2) * h (p 2) (p 1) (p 0))) ≤ ∫ (p : R3) in Bx A B, 1.274 ^ 3 * (sin (p 1) * (sinh (p 2) * (JJ (p 2) (p 1) * g (pm (p 2) (p 1) (p 0)))))
  exact setIntegral_mono_on (bx_int S T c).1 ((cell_cv S T D g).1 i) (bx_m A B) fun p l => mul_le_mul_of_nonneg_left (mul_le_mul_of_nonneg_left (mul_le_mul_of_nonneg_left (k _ l.2.2 _ l.2.1 _) (S.mem _ l.2.2).1.le) (T.mem _ l.2.1).1.le) (by norm_num)
end
lemma pm_ae (a b : ℕ → ℝ) : ∀ᵐ x : Space, ∃ u v t, 0 ≤ u ∧ v ∈ Set.Icc 0 π ∧ t ∈ Set.Ioo (-π) π ∧ pm u v t = x ∧ (∀ i, u ≠ a i) ∧ ∀ i, v ≠ b i := by
  have N (k) (c : ℝ) : ∀ᵐ p : R3, p k ≠ c := Measure.ae_eval_ne (fun _ : Fin 3 => (volume : Measure ℝ)) k c
  have := (N 0 (-π)).and ((N 0 π).and ((ae_all_iff.2 fun i => N 2 (a i)).and (ae_all_iff.2 fun i => N 1 (b i))))
  --> this : ∀ᵐ (x : R3), x 0 ≠ -π ∧ x 0 ≠ π ∧ (∀ (i : ℕ), x 2 ≠ a i) ∧ ∀ (i : ℕ), x 1 ≠ b i
  have := measure_eq_zero_iff_ae_notMem.1 (addHaar_image_eq_zero_of_differentiableOn_of_addHaar_eq_zero volume pmap_d.differentiableOn (ae_iff.1 this))
  --> this : ∀ᵐ (a_1 : R3), a_1 ∉ pmap '' {a_2 | ¬(a_2 0 ≠ -π ∧ a_2 0 ≠ π ∧ (∀ (i : ℕ), a_2 2 ≠ a i) ∧ ∀ (i : ℕ), a_2 1 ≠ b i)}
  filter_upwards [(PiLp.volume_preserving_ofLp (Fin 3)).quasiMeasurePreserving.ae this] with x h
  --> x : Space
  --> h : x.ofLp ∉ pmap '' {a_1 | ¬(a_1 0 ≠ -π ∧ a_1 0 ≠ π ∧ (∀ (i : ℕ), a_1 2 ≠ a i) ∧ ∀ (i : ℕ), a_1 1 ≠ b i)}
  obtain ⟨u,v,t,hu,hv,ht,rfl⟩ := pm_surj x
  --> u v t : ℝ;  hu : 0 ≤ u;  hv : v ∈ Set.Icc 0 π;  ht : t ∈ Set.Icc (-π) π;  h : (pm u v t).ofLp ∉ …
  --> ⊢ ∃ u_1 v_1 t_1, 0 ≤ u_1 ∧ v_1 ∈ Set.Icc 0 π ∧ t_1 ∈ Set.Ioo (-π) π ∧ pm u_1 v_1 t_1 = pm u v t ∧ (∀ (i : ℕ), u_1 ≠ a i) ∧ ∀ (i : ℕ), v_1 ≠ b i
  have : t ≠ -π ∧ t ≠ π ∧ (∀ i, u ≠ a i) ∧ ∀ i, v ≠ b i := by_contra fun k => h ⟨![t,v,u],k,rfl⟩
  exact ⟨u,v,t,hu,hv,⟨ht.1.lt_of_ne' this.1,ht.2.lt_of_ne this.2.1⟩,rfl,this.2.2⟩
lemma seg_ex (Z : Ax) {a b x y : ℝ} (ab : a < b) (xa : Z.X a=x) (xb : Z.X b=y) (m : ∀ u ∈ Set.Ioo a b, 0 < Z.m u) (k : 0 < Numerics.kden Z.s x y) : ∃ A, Seg Z A x y ∧ A.a=a ∧ A.b=b := by
  have M : StrictMonoOn Z.X (Set.Icc a b) := strictMonoOn_of_deriv_pos (convex_Icc _ _) Z.cX.continuousOn fun u h => by rw [(Z.d u).deriv]; /-> u : ℝ;  h : u ∈ interior (Set.Icc a b)  ⊢ 0 < Z.m u -/ exact m u (by simpa using h)
  subst xa xb
  --> k : 0 < Numerics.kden Z.s (Z.X a) (Z.X b)  ⊢ ∃ A, Seg Z A (Z.X a) (Z.X b) ∧ A.a = a ∧ A.b = b
  have l := M ⟨le_rfl,ab.le⟩ ⟨ab.le,le_rfl⟩ ab
  --> l : Z.X a < Z.X b
  refine ⟨⟨a,b,fun u => Z.m u/(Z.X b-Z.X a),ab,by fun_prop,fun u h => (div_pos (m u h) (sub_pos.2 l)).le,?_⟩,⟨rfl,rfl,l,rfl,fun u h => ⟨m u h,M ⟨le_rfl,ab.le⟩ ⟨h.1.le,h.2.le⟩ h.1,M ⟨h.1.le,h.2.le⟩ ⟨ab.le,le_rfl⟩ h.2⟩,k⟩,rfl,rfl⟩
  --> ⊢ ∫ (u : ℝ) in a..b, Z.m u / (Z.X b - Z.X a) = 1
  rw [intervalIntegral.integral_div,intervalIntegral.integral_eq_sub_of_hasDerivAt (fun u _ => Z.d u) (Z.cm.intervalIntegrable _ _),div_self (sub_pos.2 l).ne']
end
noncomputable section
open Finset Real Numerics
set_option maxHeartbeats 1000000
def QF (N : ℕ) (x : ℕ → ℝ) (M : ℕ → ℕ → ℝ) (v : ℝ) := ∑ a ∈ range N, ∑ b ∈ range N, x a*M a b*x b = v
section
variable {N : ℕ} {x : ℕ → ℝ} {M K : ℕ → ℕ → ℝ} {u v : ℝ}
lemma QF.add (h : QF N x M u) (k : QF N x K v) : QF N x (fun a b => M a b+K a b) (u+v) := by
  unfold QF at *; simp only [mul_add,add_mul,sum_add_distrib,h,k]
lemma QF.sub (h : QF N x M u) (k : QF N x K v) : QF N x (fun a b => M a b-K a b) (u-v) := by
  unfold QF at *; simp only [mul_sub,sub_mul,sum_sub_distrib,h,k]
lemma QF.mul (h : QF N x M u) (c : ℝ) : QF N x (fun a b => c*M a b) (c*u) := by
  unfold QF at *; /-> h : ∑ a ∈ range N, ∑ b ∈ range N, x a * M a b * x b = u  ⊢ ∑ a ∈ range N, ∑ b ∈ range N, x a * (fun a b => c * M a b) a b * x b = c * u -/ simp only [← h,mul_sum,mul_left_comm _ c,mul_assoc]
lemma qband (x) (n p q : ℕ) (c : ℕ → ℝ) (hp : p+n ≤ N) (hq : q+n ≤ N) : QF N x (fun a b => if b=q+(a-p) ∧ p ≤ a ∧ a < p+n then c (a-p) else 0) (∑ i ∈ range n, x (p+i)*c i*x (q+i)) := by
  rw [QF,← sum_subset (s₁ := Ico p (p+n)) (by intro a; simp; omega) (fun a _ h => by rw [mem_Ico] at h; simp [h]),sum_Ico_eq_sum_range,Nat.add_sub_cancel_left]
  --> ⊢ ∑ k ∈ range n, ∑ b ∈ range N, (x (p + k) * if b = q + (p + k - p) ∧ p ≤ p + k ∧ p + k < p + n then c (p + k - p) else 0) * x b = ∑ i ∈ range n, x (p + i) * c i * x (q + i)
  refine sum_congr rfl fun i h => ?_
  --> i : ℕ;  h : i ∈ range n
  --> ⊢ ∑ b ∈ range N, (x (p + i) * if b = q + (p + i - p) ∧ p ≤ p + i ∧ p + i < p + n then c (p + i - p) else 0) * x b = x (p + i) * c i * x (q + i)
  rw [mem_range] at h; /-> h : i < n -/ simp [h,show q+i < N by omega]
lemma qedge (x) (n d : ℕ) (c : ℕ → ℝ) (h : d+n ≤ N) : QF N x (fun a b => (if b=0+(a-0) ∧ 0 ≤ a ∧ a < 0+n then c (a-0) else 0)+(if b=d+(a-d) ∧ d ≤ a ∧ a < d+n then c (a-d) else 0)-2*if b=d+(a-0) ∧ 0 ≤ a ∧ a < 0+n then c (a-0) else 0) (∑ i ∈ range n, c i*(x i-x (d+i))^2) := by
  have z : 0+n ≤ N := by omega
  refine Eq.trans (((qband x n 0 0 c z z).add (qband x n d d c h h)).sub ((qband x n 0 d c z h).mul 2)) ?_
  --> ⊢ ∑ i ∈ range n, x (0 + i) * c i * x (0 + i) + ∑ i ∈ range n, x (d + i) * c i * x (d + i) - 2 * ∑ i ∈ range n, x (0 + i) * c i * x (d + i) = ∑ i ∈ range n, c i * (x i - x (d + i)) ^ 2
  simp only [mul_sum,← sum_add_distrib,← sum_sub_distrib,zero_add]; /-> ⊢ ∑ x_1 ∈ range n, (x x_1 * c x_1 * x x_1 + x (d + x_1) * c x_1 * x (d + x_1) - 2 * (x x_1 * c x_1 * x (d + x_1))) = … -/ exact sum_congr rfl fun _ _ => by ring
end
def bq (m : ℕ) (S : ℕ → ℕ → ℝ) (x : ℕ → ℝ) := ∑ a ∈ range m, ∑ b ∈ range m, x a*S a b*x b
lemma step_ok {pb s j} (h : psd (NI+5+(NI+5)) (ent pb s j)) (u v : ℕ → ℝ) : bq (NI+5) (Sm pb s (j+1)) v-bq (NI+5) (Sm pb s j) u ≤
    ∑ i ∈ range NI, (dia pb s i j*u i^2+cx pb i j*(u i-u (i+1))^2+cy pb i j*(u i-v i)^2)+10000000*∑ k ∈ range 5, (∑ i ∈ range NI, ff pb s k i j*u i+v (NI+k)-u (NI+k))^2 := by
  obtain ⟨x,xu,xv⟩ : ∃ x : ℕ → ℝ, (∀ a < NI+5, x a=u a) ∧ ∀ a, x (NI+5+a)=v a := ⟨fun a => if a < NI+5 then u a else v (a-(NI+5)),fun a h => if_pos h,by simp⟩
  have A (m) (S : ℕ → ℕ → ℝ) (xu : ∀ a < m, x a=u a) : QF (m+m) x (fun a b => if a < m ∧ b < m then S a b else 0) (bq m S u) := by
    simp [QF,sum_range_add]; /-> ⊢ (∑ x_1 ∈ range m, ∑ x_2 ∈ range m, if x_1 < m ∧ x_2 < m then x x_1 * S x_1 x_2 * x x_2 else 0) = bq m S u -/ exact sum_congr rfl fun a k => sum_congr rfl fun b l => by rw [mem_range] at k l; /-> a : ℕ;  k : a < m;  b : ℕ;  l : b < m  ⊢ (if a < m ∧ b < m then x a * S a b * x b else 0) = u a * S a b * u b -/ simp [k,l,xu]
  have B (m) (S : ℕ → ℕ → ℝ) (xv : ∀ a, x (m+a)=v a) : QF (m+m) x (fun a b => if m ≤ a ∧ m ≤ b then S (a-m) (b-m) else 0) (bq m S v) := by
    rw [QF,sum_range_add,sum_eq_zero fun a k => by simp [(mem_range.1 k).not_ge],zero_add]
    --> ⊢ ∑ x_1 ∈ range m, ∑ b ∈ range (m + m), (x (m + x_1) * if m ≤ m + x_1 ∧ m ≤ b then S (m + x_1 - m) (b - m) else 0) * x b = bq m S v
    refine sum_congr rfl fun a _ => ?_
    --> a : ℕ;  x✝ : a ∈ range m
    --> ⊢ ∑ b ∈ range (m + m), (x (m + a) * if m ≤ m + a ∧ m ≤ b then S (m + a - m) (b - m) else 0) * x b = ∑ b ∈ range m, v a * S a b * v b
    rw [sum_range_add,sum_eq_zero fun a k => by simp [(mem_range.1 k).not_ge]]; /-> ⊢ 0 + ∑ x_1 ∈ range m, (x (m + a) * if m ≤ m + a ∧ m ≤ m + x_1 then S (m + a - m) (m + x_1 - m) else 0) * x (m + x_1) = ∑ b ∈ range m, v a * S a b * v b -/ simp [xv]
  have C : QF (NI+5+(NI+5)) x (fun a b => ∑ k ∈ range 5, ell pb s j k a*ell pb s j k b) (∑ k ∈ range 5, (∑ i ∈ range NI, ff pb s k i j*u i+v (NI+k)-u (NI+k))^2) := by
    simp only [QF,mul_sum,sum_mul]; refine ((sum_congr rfl fun _ _ => sum_comm).trans sum_comm).trans (sum_congr rfl fun k hk => ?_)
    --> k : ℕ;  hk : k ∈ range 5
    --> ⊢ ∑ x_1 ∈ range (NI + 5 + (NI + 5)), ∑ x_2 ∈ range (NI + 5 + (NI + 5)), x x_1 * (ell pb s j k x_1 * ell pb s j k x_2) * x x_2 = …
    rw [mem_range] at hk
    --> hk : k < 5
    trans (∑ a ∈ range (NI+5+(NI+5)), ell pb s j k a*x a)^2
    --> ⊢ … = (∑ a ∈ range (NI + 5 + (NI + 5)), ell pb s j k a * x a) ^ 2
    · rw [sq,sum_mul_sum]; /-> ⊢ … = ∑ i ∈ range (NI + 5 + (NI + 5)), ∑ j_1 ∈ range (NI + 5 + (NI + 5)), ell pb s j k i * x i * (ell pb s j k j_1 * x j_1) -/ exact sum_congr rfl fun _ _ => sum_congr rfl fun _ _ => by ring
    --> ⊢ (∑ a ∈ range (NI + 5 + (NI + 5)), ell pb s j k a * x a) ^ 2 = …
    simp only [ell,sub_mul,add_mul,sum_add_distrib,sum_sub_distrib,ite_mul,one_mul,zero_mul,sum_ite_eq',mem_range]
    --> ⊢ (((∑ x_1 ∈ range (NI + 5 + (NI + 5)), if x_1 < NI then ff pb s k x_1 j * x x_1 else 0) + if NI + 5 + (NI + k) < NI + 5 + (NI + 5) then x (NI + 5 + (NI + k)) else 0) - if NI + k < NI + 5 + (NI + 5) then x (NI + k) else 0) ^ 2 = …
    rw [if_pos (by omega),if_pos (by omega),xv,xu (NI+k) (by omega),← sum_filter]; congr 3
    --> ⊢ ∑ a ∈ range (NI + 5 + (NI + 5)) with a < NI, ff pb s k a j * x a = ∑ i ∈ range NI, ff pb s k i j * u i
    exact sum_congr (by ext; simp; omega) fun a h => by rw [xu a (by rw [mem_range] at h; /-> a : ℕ;  h : a < NI  ⊢ a < NI + 5 -/ omega)]
  have := (h x).trans_eq ((((((A _ (Sm pb s j) xu).sub (B _ (Sm pb s (j+1)) xv)).add (qband x NI 0 0 (dia pb s · j) (by omega) (by omega))).add (qedge x NI 1 (cx pb · j) (by omega))).add (qedge x NI (NI+5) (cy pb · j) (by omega))).add (C.mul 10000000))
  --> this : 0 ≤ bq (NI + 5) (Sm pb s j) u - bq (NI + 5) (Sm pb s (j + 1)) v + ∑ i ∈ range NI, x (0 + i) * dia pb s i j * x (0 + i) + ∑ i ∈ range NI, cx pb i j * (x i - x (1 + i)) ^ 2 + ∑ i ∈ range NI, cy pb i j * (x i - x (NI + 5 + i)) ^ 2 + 10000000 * ∑ k ∈ range 5, (∑ i ∈ range NI, ff pb s k i j * u i + v (NI + k) - u (NI + k)) ^ 2
  rw [sum_congr (s₁ := range NI) rfl (g := fun i => x (0+i)*dia pb s i j*x (0+i)+cx pb i j*(x i-x (1+i))^2+cy pb i j*(x i-x (NI+5+i))^2) fun i h => by
    --> i : ℕ;  h : i ∈ range NI
    --> ⊢ … + cy pb i j * (u i - v i) ^ 2 = x (0 + i) * dia pb s i j * x (0 + i) + cx pb i j * (x i - x (1 + i)) ^ 2 + cy pb i j * (x i - x (NI + 5 + i)) ^ 2
    rw [mem_range] at h; rw [zero_add,xv,add_comm 1,xu i (by omega),xu (i+1) (by omega)]; /-> h : i < NI  ⊢ … = u i * dia pb s i j * u i + cx pb i j * (u i - u (i + 1)) ^ 2 + cy pb i j * (u i - v i) ^ 2 -/ ring]
  --> ⊢ … ≤ ∑ i ∈ range NI, (x (0 + i) * dia pb s i j * x (0 + i) + cx pb i j * (x i - x (1 + i)) ^ 2 + cy pb i j * (x i - x (NI + 5 + i)) ^ 2) + …
  simp only [sum_add_distrib]; /-> ⊢ … ≤ ∑ x_1 ∈ range NI, x (0 + x_1) * dia pb s x_1 j * x (0 + x_1) + ∑ x_1 ∈ range NI, cx pb x_1 j * (x x_1 - x (1 + x_1)) ^ 2 + ∑ x_1 ∈ range NI, cy pb x_1 j * (x x_1 - x (NI + 5 + x_1)) ^ 2 + … -/ linarith
def Qc (pb s : ℕ) (c : ℕ → ℕ → ℝ) (i j : ℕ) := dia pb s i j*c i j^2+cx pb i j*(c i j-c (i+1) j)^2+cy pb i j*(c i j-c i (j+1))^2
lemma disc (F : Facts) {pb s} (hp : pb < 2) (hs : s < 2) (c : ℕ → ℕ → ℝ) : 0 ≤ ∑ j ∈ range (NJ pb), ∑ i ∈ range NI, Qc pb s c i j+∑ k ∈ range 5, (∑ j ∈ range (NJ pb), ∑ i ∈ range NI, ff pb s k i j*c i j)^2 := by
  let X j a := if a < NI then (if j < NJ pb then c a j else 0) else ∑ j ∈ Ico j (NJ pb), ∑ i ∈ range NI, ff pb s (a-NI) i j*c i j
  have X1 j k : X j (NI+k) = ∑ j ∈ Ico j (NJ pb), ∑ i ∈ range NI, ff pb s k i j*c i j := by simp [X]
  let S j := bq (NI+5) (Sm pb s j) (X j)
  have a j (h : j ∈ range (NJ pb)) : S (j+1)-S j ≤ ∑ i ∈ range NI, Qc pb s c i j := by
    rw [mem_range] at h
    --> h : j < NJ pb
    have X2 i (k : i ∈ range NI) : X j i = c i j := by simp [X,h,mem_range.1 k]
    refine (step_ok (f_psd F pb hp s hs j h) _ _).trans_eq ?_
    --> ⊢ ∑ i ∈ range NI, (dia pb s i j * X j i ^ 2 + cx pb i j * (X j i - X j (i + 1)) ^ 2 + cy pb i j * (X j i - X (j + 1) i) ^ 2) + 10000000 * ∑ k ∈ range 5, (∑ i ∈ range NI, ff pb s k i j * X j i + X (j + 1) (NI + k) - X j (NI + k)) ^ 2 = ∑ i ∈ range NI, Qc pb s c i j
    rw [sum_eq_zero (s := range 5),mul_zero,add_zero]
    --> ⊢ … = ∑ i ∈ range NI, Qc pb s c i j
    · refine sum_congr rfl fun i k => ?_
      --> i : ℕ;  k : i ∈ range NI  ⊢ … + … = Qc pb s c i j
      rw [X2 i k,Qc]; congr 1; congr 1
      --> ⊢ cx pb i j * (c i j - X j (i + 1)) ^ 2 = cx pb i j * (c i j - c (i + 1) j) ^ 2
      · unfold cx; /-> ⊢ (if i + 1 < NI then (gx pb (i + 1) ^ 2 - 1) * ser (Ar pb i j * px pb i j) (Ar pb (i + 1) j * px pb (i + 1) j) else 0) * (c i j - X j (i + 1)) ^ 2 = (if i + 1 < NI then (gx pb (i + 1) ^ 2 - 1) * ser (Ar pb i j * px pb i j) (Ar pb (i + 1) j * px pb (i + 1) j) else 0) * (c i j - c (i + 1) j) ^ 2 -/ split_ifs with l <;> simp [X,h,l]
      --> ⊢ cy pb i j * (c i j - X (j + 1) i) ^ 2 = cy pb i j * (c i j - c i (j + 1)) ^ 2
      · unfold cy; /-> ⊢ (if j + 1 < NJ pb then (1 - gy pb (j + 1) ^ 2) * ser (Ar pb i j * py pb i j) (Ar pb i (j + 1) * py pb i (j + 1)) else 0) * (c i j - X (j + 1) i) ^ 2 = (if j + 1 < NJ pb then (1 - gy pb (j + 1) ^ 2) * ser (Ar pb i j * py pb i j) (Ar pb i (j + 1) * py pb i (j + 1)) else 0) * (c i j - c i (j + 1)) ^ 2 -/ split_ifs with l <;> simp [X,mem_range.1 k,l]
    --> ⊢ ∀ x ∈ range 5, (∑ i ∈ range NI, ff pb s x i j * X j i + X (j + 1) (NI + x) - X j (NI + x)) ^ 2 = 0
    · intro k _; rw [X1,X1,sum_eq_sum_Ico_succ_bot h,sum_congr rfl fun i l => by rw [X2 i l]]; /-> k : ℕ;  a✝ : k ∈ range 5  ⊢ (∑ i ∈ range NI, ff pb s k i j * c i j + ∑ j ∈ Ico (j + 1) (NJ pb), ∑ i ∈ range NI, ff pb s k i j * c i j - (∑ i ∈ range NI, ff pb s k i j * c i j + ∑ k_1 ∈ Ico (j + 1) (NJ pb), ∑ i ∈ range NI, ff pb s k i k_1 * c i k_1)) ^ 2 = 0 -/ simp
  have a := sum_le_sum a
  --> a : ∑ i ∈ range (NJ pb), (S (i + 1) - S i) ≤ ∑ i ∈ range (NJ pb), ∑ i_1 ∈ range NI, Qc pb s c i_1 i
  have b : S (NJ pb) = 0 := by simp [S,bq,X]
  have c : S 0 = ∑ k ∈ range 5, X 0 (NI+k)^2 := by
    trans ∑ a ∈ range (NI+5), if a < NI then 0 else X 0 a^2
    --> ⊢ S 0 = ∑ a ∈ range (NI + 5), if a < NI then 0 else X 0 a ^ 2
    · exact sum_congr rfl fun a h => by simp [Sm,mem_range.1 h,sq]
    --> ⊢ (∑ a ∈ range (NI + 5), if a < NI then 0 else X 0 a ^ 2) = ∑ k ∈ range 5, X 0 (NI + k) ^ 2
    rw [sum_range_add,sum_eq_zero fun a h => if_pos (mem_range.1 h)]; /-> ⊢ (0 + ∑ x ∈ range 5, if NI + x < NI then 0 else X 0 (NI + x) ^ 2) = ∑ k ∈ range 5, X 0 (NI + k) ^ 2 -/ simp
  --> ⊢ 0 ≤ ∑ j ∈ range (NJ pb), ∑ i ∈ range NI, Qc pb s c✝ i j + ∑ k ∈ range 5, (∑ j ∈ range (NJ pb), ∑ i ∈ range NI, ff pb s k i j * c✝ i j) ^ 2
  simp only [X1,← range_eq_Ico] at c
  --> c : S 0 = ∑ x ∈ range 5, (∑ x_1 ∈ range (NJ pb), ∑ i ∈ range NI, ff pb s x i x_1 * c✝ i x_1) ^ 2
  rw [sum_range_sub] at a; /-> a : S (NJ pb) - S 0 ≤ ∑ i ∈ range (NJ pb), ∑ i_1 ∈ range NI, Qc pb s c✝ i_1 i -/ linarith
lemma edges (n) (w P e c : ℕ → ℝ) (h : ∀ i < n, 0 < w i ∧ 0 ≤ P i ∧ 0 ≤ P (i+1)) : ∑ i ∈ range n, (if i+1 < n then P (i+1)*ser (w i) (w (i+1)) else 0)*(c i-c (i+1))^2 ≤ ∑ i ∈ range n, w i*(P i*(e i-c i)^2+P (i+1)*(e (i+1)-c i)^2) := by
  let L i := if i < n then w i*P i*(e i-c i)^2 else 0
  have : ∑ i ∈ range n, (L (i+1)-L i) ≤ 0 := by
    rw [sum_range_sub]; simp [L]; split_ifs with k
    --> k : 0 < n  ⊢ 0 ≤ w 0 * P 0 * (e 0 - c 0) ^ 2
    · obtain ⟨a,b,_⟩ := h 0 k; /-> a : 0 < w 0;  b : 0 ≤ P 0;  right✝ : 0 ≤ P (0 + 1) -/ positivity
    --> k : ¬0 < n  ⊢ 0 ≤ 0
    · rfl
  refine le_trans ?_ (add_le_of_nonpos_right this)
  --> ⊢ … ≤ … + ∑ i ∈ range n, (L (i + 1) - L i)
  rw [← sum_add_distrib]; refine sum_le_sum fun i k => ?_
  --> i : ℕ;  k : i ∈ range n  ⊢ … ≤ … + (L (i + 1) - L i)
  rw [mem_range] at k; obtain ⟨a,-,b⟩ := h i k
  --> k : i < n;  a : 0 < w i;  b : 0 ≤ P (i + 1)
  simp only [L,if_pos k]; split_ifs with l
  --> l : i + 1 < n
  --> ⊢ P (i + 1) * ser (w i) (w (i + 1)) * (c i - c (i + 1)) ^ 2 ≤ … + (w (i + 1) * P (i + 1) * (e (i + 1) - c (i + 1)) ^ 2 - w i * P i * (e i - c i) ^ 2)
  · have : ser (w i) (w (i+1))*(c i-c (i+1))^2 ≤ w i*(e (i+1)-c i)^2+w (i+1)*(e (i+1)-c (i+1))^2 := by
      rw [ser,div_mul_eq_mul_div,div_le_iff₀ (add_pos a (h _ l).1)]; /-> ⊢ w i * w (i + 1) * (c i - c (i + 1)) ^ 2 ≤ (w i * (e (i + 1) - c i) ^ 2 + …) * (w i + w (i + 1)) -/ linear_combination sq_nonneg (w i*(e (i+1)-c i)+w (i+1)*(e (i+1)-c (i+1)))
    linear_combination P (i+1)*this
  --> l : ¬i + 1 < n  ⊢ 0 * (c i - c (i + 1)) ^ 2 ≤ … + (0 - w i * P i * (e i - c i) ^ 2)
  · linear_combination (w i*(e (i+1)-c i)^2)*b
end
noncomputable section
open MeasureTheory Finset Real Numerics
set_option maxHeartbeats 2000000
def PP (y : Space) := y 0^2+y 1^2
def rr (y : Space) := PP y+y 2^2
lemma rr0 (y) : 0 ≤ rr y := by unfold rr PP; /-> ⊢ 0 ≤ y.ofLp 0 ^ 2 + y.ofLp 1 ^ 2 + y.ofLp 2 ^ 2 -/ positivity
def EV (T n) (y : Space) := ES T n (y 2) (PP y) (y 2^2)
@[fun_prop] lemma EV_c (T n) : Continuous (EV T n) := by unfold EV ES ET PP; /-> ⊢ Continuous fun y => ∑ k ∈ range n, (T k 0 + T k 1 * y.ofLp 2 + T k 2 * (y.ofLp 0 ^ 2 + y.ofLp 1 ^ 2) + T k 3 * y.ofLp 2 ^ 2) * rexp (T k 4 + T k 5 * y.ofLp 2 + T k 6 * (y.ofLp 0 ^ 2 + y.ofLp 1 ^ 2) + T k 7 * y.ofLp 2 ^ 2) -/ fun_prop
@[fun_prop] lemma rr_c : Continuous rr := by unfold rr PP; /-> ⊢ Continuous fun y => y.ofLp 0 ^ 2 + y.ofLp 1 ^ 2 + y.ofLp 2 ^ 2 -/ fun_prop
def phi (pb : ℕ) := EV (PH pb) (nk pb*8)
def dgn (pb : ℕ) := EV (DG pb) (nk pb)
def mf (pb : ℕ) (y : Space) := phi pb y-dgn pb y/2-lev pb
def UU (y : Space) := U0+phi 0 y-lam/2*dgn 0 y
def chi (y : Space) := exp (-beta*rr y)
def isr (α : ℝ) (y : Space) := 1/√(rr y+α)
def GG (α : ℝ) (y : Space) := EV GS ng y+g0*(chi y*isr α y)
def LL (α : ℝ) (y : Space) := EV LG ng y+g0*(chi y*isr α y*(4*beta^2*rr y-2*beta))
def ww (α : ℝ) (y : Space) := (1+4*GG α y)*Vn y+(mf 1 y+4*GG α y*UU y-LL α y)
lemma rep_cv {e a x y} (h : TRep e a x) (k : y=x) : TRep e a y := k ▸ h
lemma box_ok {pb z0 z1 s0 s1 r0 r1 z s r} (h : Numerics.box pb z0 z1 s0 s1 r0 r1 = 1) (a : z ∈ Set.Icc z0 z1) (b : s ∈ Set.Icc s0 s1) (c : r ∈ Set.Icc r0 r1) : r*ES (KL pb) (nk pb) z (s+z^2) (r^2) ≤ 1 := by
  delta Numerics.box at h
  extract_lets -merge tz ts tr tv tzz tP tKa tKb tKe tKr tKx tK tm tw at h
  --> tz ts tr tv tzz tP : ℕ → ℝ;  tKa tKb : ℕ → ℕ → ℝ;  tKe tKr : ℕ → ℝ;  tKx : ℕ → ℕ → ℝ
  --> tK tm tw : ℕ → ℝ;  h : (if 0 ≤ low (tw 0) (tw 1) (tw 2) (tw 3) (tw 4) then 1 else 0) = 1
  obtain ⟨e,v1,v2,v3⟩ := rep_var a b c
  --> e : Eps;  v1 : TRep e (fun n => varT n 1 z0 z1) z;  v2 : TRep e (fun n => varT n 2 s0 s1) s
  --> v3 : TRep e (fun n => varT n 3 r0 r1) r
  have htz : TRep e tz _ := v1
  --> htz : TRep e tz z
  have hts : TRep e ts _ := v2
  --> hts : TRep e ts s
  have htr : TRep e tr _ := v3
  --> htr : TRep e tr r
  have htv : TRep e tv _ := rep_mul htr htr
  --> htv : TRep e tv (r * r)
  replace htv : TRep e tv (r^2) := rep_cv htv (by ring)
  have htzz : TRep e tzz _ := rep_mul htz htz
  --> htzz : TRep e tzz (z * z)
  have htP : TRep e tP _ := rep_lin _ _ _ _ hts htzz hts
  --> htP : TRep e tP (0 + 1 * s + 1 * (z * z) + 0 * s)
  replace htP : TRep e tP (s+z^2) := rep_cv htP (by ring)
  have htK : TRep e tK _ := rep_es (KL pb) (nk pb ) htz htP htv
  --> htK : TRep e tK (ES (KL pb) (nk pb) z (s + z ^ 2) (r ^ 2))
  have htm : TRep e tm _ := rep_mul htr htK
  --> htm : TRep e tm (r * ES (KL pb) (nk pb) z (s + z ^ 2) (r ^ 2))
  have htw : TRep e tw _ := rep_lin _ _ _ _ htm htm htm
  --> htw : TRep e tw (1 + -1 * (r * ES (KL pb) (nk pb) z (s + z ^ 2) (r ^ 2)) + 0 * (r * ES (KL pb) (nk pb) z (s + z ^ 2) (r ^ 2)) + 0 * (r * ES (KL pb) (nk pb) z (s + z ^ 2) (r ^ 2)))
  linear_combination (of_ite h).trans (rep_low htw)
lemma tree_ok {pb d n z0 z1 s0 s1 r0 r1 z s r} (h : tree pb d n z0 z1 s0 s1 r0 r1 = 1) (a : z ∈ Set.Icc z0 z1) (b : s ∈ Set.Icc s0 s1) (c : r ∈ Set.Icc r0 r1) : r*ES (KL pb) (nk pb) z (s+z^2) (r^2) ≤ 1 := by
  induction d generalizing n z0 z1 s0 s1 r0 r1 with
  --> h : tree pb 0 n z0 z1 s0 s1 r0 r1 = 1
  | zero => rw [tree] at h; simp at h
  | succ d ih =>
    --> ih : ∀ {n : ℕ} {z0 z1 s0 s1 r0 r1 : ℝ}, tree pb d n z0 z1 s0 s1 r0 r1 = 1 → z ∈ Set.Icc z0 z1 → s ∈ Set.Icc s0 s1 → r ∈ Set.Icc r0 r1 → r * ES (KL pb) (nk pb) z (s + z ^ 2) (r ^ 2) ≤ 1
    --> h : tree pb (d + 1) n z0 z1 s0 s1 r0 r1 = 1
    rw [tree,if_neg d.succ_ne_zero,Nat.add_sub_cancel] at h
    split_ifs at h <;> try rw [mul_eq_one] at h
    --> h✝ : axis pb n = 0
    --> h : tree pb d (n + 1) z0 ((z0 + z1) / 2) s0 s1 r0 r1 = 1 ∧ tree pb d (n + child pb n) ((z0 + z1) / 2) z1 s0 s1 r0 r1 = 1
    · exact (Set.Icc_subset_Icc_union_Icc a).elim (ih h.1 · b c) (ih h.2 · b c)
    --> h✝¹ : ¬axis pb n = 0;  h✝ : axis pb n = 1
    --> h : tree pb d (n + 1) z0 z1 s0 ((s0 + s1) / 2) r0 r1 = 1 ∧ tree pb d (n + child pb n) z0 z1 ((s0 + s1) / 2) s1 r0 r1 = 1
    · exact (Set.Icc_subset_Icc_union_Icc b).elim (ih h.1 a · c) (ih h.2 a · c)
    --> h✝² : ¬axis pb n = 0;  h✝¹ : ¬axis pb n = 1;  h✝ : axis pb n = 2
    --> h : tree pb d (n + 1) z0 z1 s0 s1 r0 ((r0 + r1) / 2) = 1 ∧ tree pb d (n + child pb n) z0 z1 s0 s1 ((r0 + r1) / 2) r1 = 1
    · exact (Set.Icc_subset_Icc_union_Icc c).elim (ih h.1 a b) (ih h.2 a b)
    --> h✝² : ¬axis pb n = 0;  h✝¹ : ¬axis pb n = 1;  h✝ : ¬axis pb n = 2
    --> h : Numerics.box pb z0 z1 s0 s1 r0 r1 = 1
    · exact box_ok h a b c
lemma aff_ok (t : ℕ → ℝ) {W L : ℝ} (L0 : 0 ≤ L) (h : W ≤ t 0-t 4-|t 3|-max 0 (|t 1|+|t 2|-L)) : ∃ l1 l2 : ℝ, |l1|+|l2| ≤ L ∧ ∀ {e a b c d x y w}, a < b → c < d → TRep e (fun n => varT n 1 a b) x → TRep e (fun n => varT n 2 c d) y → TRep e t w → W+(l1*nrmd a b x+l2*nrmd c d y) ≤ w := by
  obtain ⟨l1,l2,a,b⟩ : ∃ l1 l2, |l1|+|l2| ≤ L ∧ |t 1-l1|+|t 2-l2| ≤ max 0 (|t 1|+|t 2|-L) := by
    rcases le_total (|t 1|+|t 2|) L with k|k
    --> k : |t 1| + |t 2| ≤ L
    · exact ⟨t 1,t 2,k,by simp⟩
    --> k : L ≤ |t 1| + |t 2|
    obtain ⟨p,q,hp,hq,s,rfl⟩ := Icc_subset_segment (show L ∈ Set.Icc 0 _ from ⟨L0,k⟩)
    --> p q : ℝ;  hp : 0 ≤ p;  hq : 0 ≤ q;  s : p + q = 1;  L0 : 0 ≤ p • 0 + q • (|t 1| + |t 2|)
    --> h : W ≤ t 0 - t 4 - |t 3| - max 0 (|t 1| + |t 2| - (p • 0 + q • (|t 1| + |t 2|)))
    --> k : p • 0 + q • (|t 1| + |t 2|) ≤ |t 1| + |t 2|
    --> ⊢ ∃ l1 l2, |l1| + |l2| ≤ p • 0 + q • (|t 1| + |t 2|) ∧ |t 1 - l1| + |t 2 - l2| ≤ max 0 (|t 1| + |t 2| - (p • 0 + q • (|t 1| + |t 2|)))
    have e (x : ℝ) : x-q*x = p*x := by linear_combination -x*s
    refine ⟨q*t 1,q*t 2,?_,le_max_of_le_right ?_⟩ <;> simp only [e,abs_mul,abs_of_nonneg hp,abs_of_nonneg hq,smul_eq_mul,mul_zero,zero_add] <;> linarith
  refine ⟨l1,l2,a,fun {e a' b' c d x y w} ab cd u v r => ?_⟩
  --> e : Eps;  a' b' c d x y w : ℝ;  ab : a' < b';  cd : c < d;  u : TRep e (fun n => varT n 1 a' b') x
  --> v : TRep e (fun n => varT n 2 c d) y;  r : TRep e t w
  --> ⊢ W + (l1 * nrmd a' b' x + l2 * nrmd c d y) ≤ w
  have ab := sub_pos.2 ab; have cd := sub_pos.2 cd
  --> ab : 0 < b' - a';  cd : 0 < d - c
  simp [TRep,varT,lp1,sub_eq_zero] at u v
  --> u : x - (a' + b') / 2 = (b' - a') / 2 * (↑e).1;  v : y - (c + d) / 2 = (d - c) / 2 * (↑e).2.1
  have u : nrmd a' b' x = e.1.1 := by rw [nrmd,u]; /-> ⊢ (b' - a') / 2 * (↑e).1 * (2 / (b' - a')) = (↑e).1 -/ field_simp
  have v : nrmd c d y = e.1.2.1 := by rw [nrmd,v]; /-> ⊢ (d - c) / 2 * (↑e).2.1 * (2 / (d - c)) = (↑e).2.1 -/ field_simp
  have := (abs_le.1 (aadd (aadd (aadd (amul (ar (t 1-l1)) e.2.1) (amul (ar (t 2-l2)) e.2.2.1)) (amul (ar (t 3)) e.2.2.2)) r)).1
  --> this : -(|t 1 - l1| * 1 + |t 2 - l2| * 1 + |t 3| * 1 + t 4) ≤ (t 1 - l1) * (↑e).1 + (t 2 - l2) * (↑e).2.1 + t 3 * (↑e).2.2 + (w - t 0 - lp1 e t)
  rw [u,v]; unfold lp1 at this; /-> this : … ≤ … + (w - t 0 - (t 1 * (↑e).1 + t 2 * (↑e).2.1 + t 3 * (↑e).2.2))  ⊢ W + (l1 * (↑e).1 + l2 * (↑e).2.1) ≤ w -/ linarith
def COK (pb i j : ℕ) (p w : Space → ℝ) := gx pb i < gx pb (i+1) → gy pb j < gy pb (j+1) → 0 ≤ Ld pb i j → ∃ l1 l2 : ℝ, |l1|+|l2| ≤ Ld pb i j ∧
  ∀ ξ ∈ Set.Icc (gx pb i) (gx pb (i+1)), ∀ η ∈ Set.Icc (gy pb j) (gy pb (j+1)), ∀ y : Space, y 2 = 1.274*ξ*η → PP y = 1.274^2*(ξ^2-1)*(1-η^2) → (ξ^2-η^2)*Vn y = -12/1.274*ξ →
  Pd pb i j*1.274^2 ≤ p y ∧ Wd pb i j+(l1*nrmd (gx pb i) (gx pb (i+1)) ξ+l2*nrmd (gy pb j) (gy pb (j+1)) η) ≤ (ξ^2-η^2)*w y
lemma cell0_ok {i j} (h : cell0 i j = 1) : COK 0 i j (fun _ => 1/2) fun y => Vn y+mf 0 y := by
  intro lx ly L0
  --> lx : gx 0 i < gx 0 (i + 1);  ly : gy 0 j < gy 0 (j + 1);  L0 : 0 ≤ Ld 0 i j  ⊢ (long)
  delta cell0 at h
  extract_lets -merge tx ty txx tyy txy tz tv t1 t2 tP tJ tFa tFb tFe tFr tFx tF tDa tDb tDe tDr tDx tD t3 t4 tw at h
  --> tx ty txx tyy txy tz tv t1 t2 tP tJ : ℕ → ℝ;  tFa tFb : ℕ → ℕ → ℝ;  tFe tFr : ℕ → ℝ;  tFx : ℕ → ℕ → ℝ
  --> tF : ℕ → ℝ;  tDa tDb : ℕ → ℕ → ℝ;  tDe tDr : ℕ → ℝ;  tDx : ℕ → ℕ → ℝ;  tD t3 t4 tw : ℕ → ℝ
  --> h : (if Wd 0 i j ≤ tw 0 - tw 4 - |tw 3| - max 0 (|tw 1| + |tw 2| - Ld 0 i j) ∧ Pd 0 i j * 1.274 ^ 2 ≤ 0.5 then 1 else 0) = 1
  --> ⊢ (long)
  obtain ⟨l1,l2,hl,K⟩ := aff_ok tw L0 (of_ite h).1
  --> l1 l2 : ℝ;  hl : |l1| + |l2| ≤ Ld 0 i j
  --> K : ∀ {e : Eps} {a b c d x y w : ℝ}, a < b → c < d → TRep e (fun n => varT n 1 a b) x → TRep e (fun n => varT n 2 c d) y → TRep e tw w → Wd 0 i j + (l1 * nrmd a b x + l2 * nrmd c d y) ≤ w
  --> ⊢ (long)
  refine ⟨l1,l2,hl,fun ξ a η b y hz hP hV => ⟨by linear_combination (of_ite h).2,?_⟩⟩
  --> ξ : ℝ;  a : ξ ∈ Set.Icc (gx 0 i) (gx 0 (i + 1));  η : ℝ;  b : η ∈ Set.Icc (gy 0 j) (gy 0 (j + 1))
  --> y : Space;  hz : y.ofLp 2 = 1.274 * ξ * η;  hP : PP y = 1.274 ^ 2 * (ξ ^ 2 - 1) * (1 - η ^ 2)
  --> hV : (ξ ^ 2 - η ^ 2) * Vn y = -12 / 1.274 * ξ
  --> ⊢ Wd 0 i j + (l1 * nrmd (gx 0 i) (gx 0 (i + 1)) ξ + l2 * nrmd (gy 0 j) (gy 0 (j + 1)) η) ≤ (ξ ^ 2 - η ^ 2) * (fun y => Vn y + mf 0 y) y
  obtain ⟨e,v1,v2,v3⟩ := rep_var a b b
  --> e : Eps;  v1 : TRep e (fun n => varT n 1 (gx 0 i) (gx 0 (i + 1))) ξ
  --> v2 : TRep e (fun n => varT n 2 (gy 0 j) (gy 0 (j + 1))) η
  --> v3 : TRep e (fun n => varT n 3 (gy 0 j) (gy 0 (j + 1))) η
  have htx : TRep e tx _ := v1
  --> htx : TRep e tx ξ
  have hty : TRep e ty _ := v2
  --> hty : TRep e ty η
  have htxx : TRep e txx _ := rep_mul htx htx
  --> htxx : TRep e txx (ξ * ξ)
  have htyy : TRep e tyy _ := rep_mul hty hty
  --> htyy : TRep e tyy (η * η)
  have htxy : TRep e txy _ := rep_mul htx hty
  --> htxy : TRep e txy (ξ * η)
  have htz : TRep e tz _ := rep_lin _ _ _ _ htxy htxy htxy
  --> htz : TRep e tz (0 + 1.274 * (ξ * η) + 0 * (ξ * η) + 0 * (ξ * η))
  replace htz : TRep e tz (y 2) := rep_cv htz (by rw [hz]; /-> ⊢ 1.274 * ξ * η = 0 + 1.274 * (ξ * η) + 0 * (ξ * η) + 0 * (ξ * η) -/ ring)
  have htv : TRep e tv _ := rep_mul htz htz
  --> htv : TRep e tv (y.ofLp 2 * y.ofLp 2)
  replace htv : TRep e tv (y 2^2) := rep_cv htv (by ring)
  have ht1 : TRep e t1 _ := rep_lin _ _ _ _ htxx htxx htxx
  --> ht1 : TRep e t1 (-1.274 ^ 2 + 1.274 ^ 2 * (ξ * ξ) + 0 * (ξ * ξ) + 0 * (ξ * ξ))
  have ht2 : TRep e t2 _ := rep_lin _ _ _ _ htyy htyy htyy
  --> ht2 : TRep e t2 (1 + -1 * (η * η) + 0 * (η * η) + 0 * (η * η))
  have htP : TRep e tP _ := rep_mul ht1 ht2
  --> htP : TRep e tP ((-1.274 ^ 2 + 1.274 ^ 2 * (ξ * ξ) + 0 * (ξ * ξ) + 0 * (ξ * ξ)) * (1 + -1 * (η * η) + 0 * (η * η) + 0 * (η * η)))
  replace htP : TRep e tP (PP y) := rep_cv htP (by rw [hP]; /-> ⊢ 1.274 ^ 2 * (ξ ^ 2 - 1) * (1 - η ^ 2) = (-1.274 ^ 2 + 1.274 ^ 2 * (ξ * ξ) + 0 * (ξ * ξ) + 0 * (ξ * ξ)) * (1 + -1 * (η * η) + 0 * (η * η) + 0 * (η * η)) -/ ring)
  have htJ : TRep e tJ _ := rep_lin _ _ _ _ htxx htyy htxx
  --> htJ : TRep e tJ (0 + 1 * (ξ * ξ) + -1 * (η * η) + 0 * (ξ * ξ))
  have htF : TRep e tF _ := rep_es (PH 0) (nk 0 *8) htz htP htv
  --> htF : TRep e tF (ES (PH 0) (nk 0 * 8) (y.ofLp 2) (PP y) (y.ofLp 2 ^ 2))
  have htD : TRep e tD _ := rep_es (DG 0) (nk 0 ) htz htP htv
  --> htD : TRep e tD (ES (DG 0) (nk 0) (y.ofLp 2) (PP y) (y.ofLp 2 ^ 2))
  have ht3 : TRep e t3 _ := rep_lin _ _ _ _ htF htD htF
  --> ht3 : TRep e t3 (-lev 0 + 1 * ES (PH 0) (nk 0 * 8) (y.ofLp 2) (PP y) (y.ofLp 2 ^ 2) + -0.5 * ES (DG 0) (nk 0) (y.ofLp 2) (PP y) (y.ofLp 2 ^ 2) + 0 * ES (PH 0) (nk 0 * 8) (y.ofLp 2) (PP y) (y.ofLp 2 ^ 2))
  have ht4 : TRep e t4 _ := rep_mul htJ ht3
  --> ht4 : TRep e t4 ((0 + 1 * (ξ * ξ) + -1 * (η * η) + 0 * (ξ * ξ)) * (-lev 0 + 1 * ES (PH 0) (nk 0 * 8) (y.ofLp 2) (PP y) (y.ofLp 2 ^ 2) + -0.5 * ES (DG 0) (nk 0) (y.ofLp 2) (PP y) (y.ofLp 2 ^ 2) + 0 * ES (PH 0) (nk 0 * 8) (y.ofLp 2) (PP y) (y.ofLp 2 ^ 2)))
  have htw : TRep e tw _ := rep_lin _ _ _ _ htx ht4 htx
  --> htw : TRep e tw (0 + -12 / 1.274 * ξ + 1 * ((0 + 1 * (ξ * ξ) + -1 * (η * η) + 0 * (ξ * ξ)) * (-lev 0 + 1 * ES (PH 0) (nk 0 * 8) (y.ofLp 2) (PP y) (y.ofLp 2 ^ 2) + -0.5 * ES (DG 0) (nk 0) (y.ofLp 2) (PP y) (y.ofLp 2 ^ 2) + 0 * ES (PH 0) (nk 0 * 8) (y.ofLp 2) (PP y) (y.ofLp 2 ^ 2))) + 0 * ξ)
  simp only [mf,phi,dgn,EV]
  --> ⊢ … ≤ (ξ ^ 2 - η ^ 2) * (Vn y + (ES (PH 0) (nk 0 * 8) (y.ofLp 2) (PP y) (y.ofLp 2 ^ 2) - ES (DG 0) (nk 0) (y.ofLp 2) (PP y) (y.ofLp 2 ^ 2) / 2 - lev 0))
  linear_combination K lx ly v1 v2 htw-hV
lemma cell1_ok (gp : 0 < g0) {i j} (h : cell1 i j = 1) {α : ℝ} (a0 : 0 < α) (a1 : α ≤ 0.000000000001) : COK 1 i j (fun y => 1/2+2*GG α y) (ww α) := by
  intro lx ly L0
  --> lx : gx 1 i < gx 1 (i + 1);  ly : gy 1 j < gy 1 (j + 1);  L0 : 0 ≤ Ld 1 i j
  --> ⊢ ∃ l1 l2, |l1| + |l2| ≤ Ld 1 i j ∧ ∀ ξ ∈ Set.Icc (gx 1 i) (gx 1 (i + 1)), ∀ η ∈ Set.Icc (gy 1 j) (gy 1 (j + 1)), ∀ (y : Space), y.ofLp 2 = 1.274 * ξ * η → PP y = 1.274 ^ 2 * (ξ ^ 2 - 1) * (1 - η ^ 2) → (ξ ^ 2 - η ^ 2) * Vn y = -12 / 1.274 * ξ → Pd 1 i j * 1.274 ^ 2 ≤ (fun y => 1 / 2 + 2 * GG α y) y ∧ Wd 1 i j + (l1 * nrmd (gx 1 i) (gx 1 (i + 1)) ξ + l2 * nrmd (gy 1 j) (gy 1 (j + 1)) η) ≤ (ξ ^ 2 - η ^ 2) * ww α y
  delta cell1 at h
  extract_lets -merge tx ty txx tyy txy tz tv t1 t2 tP tJ tFa tFb tFe tFr tFx tF tDa tDb tDe tDr tDx tD t3 tHa tHb tHe tHr tHx tH tEa tEb tEe tEr tEx tE tGa tGb tGe tGr tGx tG tLa tLb tLe tLr tLx tL tU tJU tQ t4 t5 t6 t7 t8 tc t9 t10 t11 tB ta ts ti t12 tw t13 tp at h
  --> tx ty txx tyy txy tz tv t1 t2 tP tJ : ℕ → ℝ;  tFa tFb : ℕ → ℕ → ℝ;  tFe tFr : ℕ → ℝ;  tFx : ℕ → ℕ → ℝ
  --> tF : ℕ → ℝ;  tDa tDb : ℕ → ℕ → ℝ;  tDe tDr : ℕ → ℝ;  tDx : ℕ → ℕ → ℝ;  tD t3 : ℕ → ℝ
  --> tHa tHb : ℕ → ℕ → ℝ;  tHe tHr : ℕ → ℝ;  tHx : ℕ → ℕ → ℝ;  tH : ℕ → ℝ;  tEa tEb : ℕ → ℕ → ℝ
  --> tEe tEr : ℕ → ℝ;  tEx : ℕ → ℕ → ℝ;  tE : ℕ → ℝ;  tGa tGb : ℕ → ℕ → ℝ;  tGe tGr : ℕ → ℝ
  --> tGx : ℕ → ℕ → ℝ;  tG : ℕ → ℝ;  tLa tLb : ℕ → ℕ → ℝ;  tLe tLr : ℕ → ℝ;  tLx : ℕ → ℕ → ℝ
  --> tL tU tJU tQ t4 t5 t6 t7 t8 tc t9 t10 t11 tB ta ts ti t12 tw t13 tp : ℕ → ℝ
  --> h : (if Wd 1 i j ≤ tw 0 - tw 4 - |tw 3| - max 0 (|tw 1| + |tw 2| - Ld 1 i j) ∧ 0 < low (ts 0) (ts 1) (ts 2) (ts 3) (ts 4) ∧ Pd 1 i j * 1.274 ^ 2 ≤ low (tp 0) (tp 1) (tp 2) (tp 3) (tp 4) ∧ 0 ≤ Bd 1 i j ∧ (Bd 1 i j = 0 ∨ 0 ≤ low (tB 0) (tB 1) (tB 2) (tB 3) (tB 4)) then 1 else 0) = 1
  obtain ⟨l1,l2,hl,K⟩ := aff_ok tw L0 (of_ite h).1
  --> l1 l2 : ℝ;  hl : |l1| + |l2| ≤ Ld 1 i j
  --> K : ∀ {e : Eps} {a b c d x y w : ℝ}, a < b → c < d → TRep e (fun n => varT n 1 a b) x → TRep e (fun n => varT n 2 c d) y → TRep e tw w → Wd 1 i j + (l1 * nrmd a b x + l2 * nrmd c d y) ≤ w
  refine ⟨l1,l2,hl,fun ξ a η b y hz hP hV => ?_⟩
  --> ξ : ℝ;  a : ξ ∈ Set.Icc (gx 1 i) (gx 1 (i + 1));  η : ℝ;  b : η ∈ Set.Icc (gy 1 j) (gy 1 (j + 1))
  --> y : Space;  hz : y.ofLp 2 = 1.274 * ξ * η;  hP : PP y = 1.274 ^ 2 * (ξ ^ 2 - 1) * (1 - η ^ 2)
  --> hV : (ξ ^ 2 - η ^ 2) * Vn y = -12 / 1.274 * ξ
  obtain ⟨e,v1,v2,v3⟩ := rep_var a b ⟨a0.le,a1⟩
  --> e : Eps;  v1 : TRep e (fun n => varT n 1 (gx 1 i) (gx 1 (i + 1))) ξ
  --> v2 : TRep e (fun n => varT n 2 (gy 1 j) (gy 1 (j + 1))) η;  v3 : TRep e (fun n => varT n 3 0 1e-12) α
  have htx : TRep e tx _ := v1
  --> htx : TRep e tx ξ
  have hty : TRep e ty _ := v2
  --> hty : TRep e ty η
  have htxx : TRep e txx _ := rep_mul htx htx
  --> htxx : TRep e txx (ξ * ξ)
  have htyy : TRep e tyy _ := rep_mul hty hty
  --> htyy : TRep e tyy (η * η)
  have htxy : TRep e txy _ := rep_mul htx hty
  --> htxy : TRep e txy (ξ * η)
  have htz : TRep e tz _ := rep_lin _ _ _ _ htxy htxy htxy
  --> htz : TRep e tz (0 + 1.274 * (ξ * η) + 0 * (ξ * η) + 0 * (ξ * η))
  replace htz : TRep e tz (y 2) := rep_cv htz (by rw [hz]; ring)
  have htv : TRep e tv _ := rep_mul htz htz
  --> htv : TRep e tv (y.ofLp 2 * y.ofLp 2)
  replace htv : TRep e tv (y 2^2) := rep_cv htv (by ring)
  have ht1 : TRep e t1 _ := rep_lin _ _ _ _ htxx htxx htxx
  --> ht1 : TRep e t1 (-1.274 ^ 2 + 1.274 ^ 2 * (ξ * ξ) + 0 * (ξ * ξ) + 0 * (ξ * ξ))
  have ht2 : TRep e t2 _ := rep_lin _ _ _ _ htyy htyy htyy
  --> ht2 : TRep e t2 (1 + -1 * (η * η) + 0 * (η * η) + 0 * (η * η))
  have htP : TRep e tP _ := rep_mul ht1 ht2
  --> htP : TRep e tP ((-1.274 ^ 2 + 1.274 ^ 2 * (ξ * ξ) + 0 * (ξ * ξ) + 0 * (ξ * ξ)) * (1 + -1 * (η * η) + 0 * (η * η) + 0 * (η * η)))
  replace htP : TRep e tP (PP y) := rep_cv htP (by rw [hP]; ring)
  have htJ : TRep e tJ _ := rep_lin _ _ _ _ htxx htyy htxx
  --> htJ : TRep e tJ (0 + 1 * (ξ * ξ) + -1 * (η * η) + 0 * (ξ * ξ))
  have htF : TRep e tF _ := rep_es (PH 1) (nk 1 *8) htz htP htv
  --> htF : TRep e tF (ES (PH 1) (nk 1 * 8) (y.ofLp 2) (PP y) (y.ofLp 2 ^ 2))
  have htD : TRep e tD _ := rep_es (DG 1) (nk 1 ) htz htP htv
  --> htD : TRep e tD (ES (DG 1) (nk 1) (y.ofLp 2) (PP y) (y.ofLp 2 ^ 2))
  have ht3 : TRep e t3 _ := rep_lin _ _ _ _ htF htD htF
  --> ht3 : TRep e t3 (-lev 1 + 1 * ES (PH 1) (nk 1 * 8) (y.ofLp 2) (PP y) (y.ofLp 2 ^ 2) + -0.5 * ES (DG 1) (nk 1) (y.ofLp 2) (PP y) (y.ofLp 2 ^ 2) + 0 * ES (PH 1) (nk 1 * 8) (y.ofLp 2) (PP y) (y.ofLp 2 ^ 2))
  have htH : TRep e tH _ := rep_es (PH 0) (nk 0 *8) htz htP htv
  --> htH : TRep e tH (ES (PH 0) (nk 0 * 8) (y.ofLp 2) (PP y) (y.ofLp 2 ^ 2))
  have htE : TRep e tE _ := rep_es (DG 0) (nk 0 ) htz htP htv
  --> htE : TRep e tE (ES (DG 0) (nk 0) (y.ofLp 2) (PP y) (y.ofLp 2 ^ 2))
  have htG : TRep e tG _ := rep_es (GS ) (ng  ) htz htP htv
  --> htG : TRep e tG (ES GS ng (y.ofLp 2) (PP y) (y.ofLp 2 ^ 2))
  have htL : TRep e tL _ := rep_es (LG ) (ng  ) htz htP htv
  --> htL : TRep e tL (ES LG ng (y.ofLp 2) (PP y) (y.ofLp 2 ^ 2))
  have htU : TRep e tU _ := rep_lin _ _ _ _ htH htE htH
  --> htU : TRep e tU (U0 + 1 * ES (PH 0) (nk 0 * 8) (y.ofLp 2) (PP y) (y.ofLp 2 ^ 2) + -lam / 2 * ES (DG 0) (nk 0) (y.ofLp 2) (PP y) (y.ofLp 2 ^ 2) + 0 * ES (PH 0) (nk 0 * 8) (y.ofLp 2) (PP y) (y.ofLp 2 ^ 2))
  have htJU : TRep e tJU _ := rep_mul htJ htU
  --> htJU : TRep e tJU ((0 + 1 * (ξ * ξ) + -1 * (η * η) + 0 * (ξ * ξ)) * (U0 + 1 * ES (PH 0) (nk 0 * 8) (y.ofLp 2) (PP y) (y.ofLp 2 ^ 2) + -lam / 2 * ES (DG 0) (nk 0) (y.ofLp 2) (PP y) (y.ofLp 2 ^ 2) + 0 * ES (PH 0) (nk 0 * 8) (y.ofLp 2) (PP y) (y.ofLp 2 ^ 2)))
  have htQ : TRep e tQ _ := rep_lin _ _ _ _ htx htJU htx
  --> htQ : TRep e tQ (0 + -48 / 1.274 * ξ + 4 * ((0 + 1 * (ξ * ξ) + -1 * (η * η) + 0 * (ξ * ξ)) * (U0 + 1 * ES (PH 0) (nk 0 * 8) (y.ofLp 2) (PP y) (y.ofLp 2 ^ 2) + -lam / 2 * ES (DG 0) (nk 0) (y.ofLp 2) (PP y) (y.ofLp 2 ^ 2) + 0 * ES (PH 0) (nk 0 * 8) (y.ofLp 2) (PP y) (y.ofLp 2 ^ 2))) + 0 * ξ)
  have ht4 : TRep e t4 _ := rep_lin _ _ _ _ ht3 htL ht3
  have ht5 : TRep e t5 _ := rep_mul htJ ht4
  have ht6 : TRep e t6 _ := rep_mul htG htQ
  --> ht6 : TRep e t6 (ES GS ng (y.ofLp 2) (PP y) (y.ofLp 2 ^ 2) * (0 + -48 / 1.274 * ξ + 4 * ((0 + 1 * (ξ * ξ) + -1 * (η * η) + 0 * (ξ * ξ)) * (U0 + 1 * ES (PH 0) (nk 0 * 8) (y.ofLp 2) (PP y) (y.ofLp 2 ^ 2) + -lam / 2 * ES (DG 0) (nk 0) (y.ofLp 2) (PP y) (y.ofLp 2 ^ 2) + 0 * ES (PH 0) (nk 0 * 8) (y.ofLp 2) (PP y) (y.ofLp 2 ^ 2))) + 0 * ξ))
  have ht7 : TRep e t7 _ := rep_lin _ _ _ _ htx ht5 ht6
  have ht8 : TRep e t8 _ := rep_lin _ _ _ _ htP htv htP
  --> ht8 : TRep e t8 (0 + -beta * PP y + -beta * y.ofLp 2 ^ 2 + 0 * PP y)
  replace ht8 : TRep e t8 (-beta*rr y) := rep_cv ht8 (by unfold rr; /-> ⊢ -beta * (PP y + y.ofLp 2 ^ 2) = 0 + -beta * PP y + -beta * y.ofLp 2 ^ 2 + 0 * PP y -/ ring)
  have htc : TRep e tc _ := rep_exp ht8
  --> htc : TRep e tc (rexp (-beta * rr y))
  have ht9 : TRep e t9 _ := rep_lin _ _ _ _ ht8 ht8 ht8
  --> ht9 : TRep e t9 (2 * beta + 4 * beta * (-beta * rr y) + 0 * (-beta * rr y) + 0 * (-beta * rr y))
  have ht10 : TRep e t10 _ := rep_mul htJ ht9
  --> ht10 : TRep e t10 ((0 + 1 * (ξ * ξ) + -1 * (η * η) + 0 * (ξ * ξ)) * (2 * beta + 4 * beta * (-beta * rr y) + 0 * (-beta * rr y) + 0 * (-beta * rr y)))
  have ht11 : TRep e t11 _ := rep_lin _ _ _ _ htQ ht10 htQ
  have htB : TRep e tB _ := rep_mul htc ht11
  have hta : TRep e ta _ := v3
  --> hta : TRep e ta α
  have hts : TRep e ts _ := rep_lin _ _ _ _ htP htv hta
  --> hts : TRep e ts (Bd 1 i j + 1 * PP y + 1 * y.ofLp 2 ^ 2 + 1 * α)
  replace hts : TRep e ts (Bd 1 i j+(rr y+α)) := rep_cv hts (by unfold rr; /-> ⊢ Bd 1 i j + (PP y + y.ofLp 2 ^ 2 + α) = Bd 1 i j + 1 * PP y + 1 * y.ofLp 2 ^ 2 + 1 * α -/ ring)
  have hti : TRep e ti _ := rep_isq hts (of_ite h).2.1
  --> hti : TRep e ti (1 / √(Bd 1 i j + (rr y + α)))
  have ht12 : TRep e t12 _ := rep_mul hti htB
  have htw : TRep e tw _ := rep_lin _ _ _ _ ht7 ht12 ht7
  have ht13 : TRep e t13 _ := rep_mul hti htc
  --> ht13 : TRep e t13 (1 / √(Bd 1 i j + (rr y + α)) * rexp (-beta * rr y))
  have htp : TRep e tp _ := rep_lin _ _ _ _ htG ht13 htG
  --> htp : TRep e tp (0.5 + 2 * ES GS ng (y.ofLp 2) (PP y) (y.ofLp 2 ^ 2) + 2 * g0 * (1 / √(Bd 1 i j + (rr y + α)) * rexp (-beta * rr y)) + 0 * ES GS ng (y.ofLp 2) (PP y) (y.ofLp 2 ^ 2))
  obtain ⟨-,-,k1,k2,k3⟩ := of_ite h
  --> k1 : Pd 1 i j * 1.274 ^ 2 ≤ low (tp 0) (tp 1) (tp 2) (tp 3) (tp 4);  k2 : 0 ≤ Bd 1 i j
  --> k3 : Bd 1 i j = 0 ∨ 0 ≤ low (tB 0) (tB 1) (tB 2) (tB 3) (tB 4)
  have r0 := rr0 y
  --> r0 : 0 ≤ rr y
  have m : 1/√(Bd 1 i j+(rr y+α)) ≤ 1/√(rr y+α) := one_div_le_one_div_of_le (sqrt_pos.2 (add_pos_of_nonneg_of_pos r0 a0)) (sqrt_le_sqrt (le_add_of_nonneg_left k2))
  have m2 {B} (r : TRep e tB B) : 1/√(Bd 1 i j+(rr y+α))*B ≤ 1/√(rr y+α)*B := by
    rcases k3 with k|k
    --> k : Bd 1 i j = 0
    · rw [k,zero_add]
    --> k : 0 ≤ low (tB 0) (tB 1) (tB 2) (tB 3) (tB 4)
    · exact mul_le_mul_of_nonneg_right m (k.trans (rep_low r))
  have hV := congrArg ((1+4*GG α y)*·) hV
  --> hV : (1 + 4 * GG α y) * ((ξ ^ 2 - η ^ 2) * Vn y) = (1 + 4 * GG α y) * (-12 / 1.274 * ξ)
  simp only [ww,GG,LL,UU,chi,isr,mf,phi,dgn,EV] at hV ⊢
  --> hV : (1 + 4 * (ES GS ng (y.ofLp 2) (PP y) (y.ofLp 2 ^ 2) + g0 * (rexp (-beta * rr y) * (1 / √(rr y + α))))) * ((ξ ^ 2 - η ^ 2) * Vn y) = (1 + 4 * (ES GS ng (y.ofLp 2) (PP y) (y.ofLp 2 ^ 2) + g0 * (rexp (-beta * rr y) * (1 / √(rr y + α))))) * (-12 / 1.274 * ξ)
  --> ⊢ (long)
  constructor
  --> ⊢ Pd 1 i j * 1.274 ^ 2 ≤ 1 / 2 + 2 * (ES GS ng (y.ofLp 2) (PP y) (y.ofLp 2 ^ 2) + g0 * (rexp (-beta * rr y) * (1 / √(rr y + α))))
  · linear_combination k1.trans (rep_low htp)+2*mul_le_mul_of_nonneg_right m (mul_nonneg gp.le (exp_nonneg (-beta*rr y)))
  · linear_combination K lx ly v1 v2 htw-hV+m2 htB
end
noncomputable section
open MeasureTheory Finset Real Numerics
set_option maxHeartbeats 2000000
lemma nrm_ax (y : Space) (z : ℝ) : ‖y-!₂[0,0,z]‖^2 = PP y+(y 2-z)^2 := by simp [EuclideanSpace.norm_sq_eq,Fin.sum_univ_three,PP]
lemma pm_PP (u v t) : PP (pm u v t) = 1.274^2*(cosh u^2-1)*(1-(-cos v)^2) := by rw [PP,pmP,mul_pow,mul_pow,sinh_sq,sin_sq,neg_sq]
lemma pm_V (u v t) (h : 0 < sinh u) : (cosh u^2-(-cos v)^2)*Vn (pm u v t) = -12/1.274*cosh u := by
  have c := one_lt_cosh.2 (sinh_pos_iff.1 h).ne'
  --> c : 1 < cosh u
  have a : 0 < cosh u+cos v := by linarith [neg_one_le_cos v]
  have b : 0 < cosh u-cos v := by linarith [cos_le_one v]
  have A : ‖pm u v t-!₂[0,0,1.274]‖ = 1.274*(cosh u+cos v) := by rw [← sq_eq_sq₀ (norm_nonneg _) (by positivity),nrm_ax,pm_PP,pm2]; /-> ⊢ 1.274 ^ 2 * (cosh u ^ 2 - 1) * (1 - (-cos v) ^ 2) + (-1.274 * cosh u * cos v - 1.274) ^ 2 = (1.274 * (cosh u + cos v)) ^ 2 -/ ring
  have B : ‖pm u v t-!₂[0,0,-1.274]‖ = 1.274*(cosh u-cos v) := by rw [← sq_eq_sq₀ (norm_nonneg _) (by positivity),nrm_ax,pm_PP,pm2]; /-> ⊢ 1.274 ^ 2 * (cosh u ^ 2 - 1) * (1 - (-cos v) ^ 2) + (-1.274 * cosh u * cos v - -1.274) ^ 2 = (1.274 * (cosh u - cos v)) ^ 2 -/ ring
  rw [Vn,A,B]; field_simp; /-> ⊢ (cosh u ^ 2 - cos v ^ 2) * 6 * (-(cosh u + cos v) + -(cosh u - cos v)) = -(cosh u * (cosh u - cos v) * (cosh u + cos v) * 12) -/ ring
structure Grid (pb : ℕ) (a b : ℕ → ℝ) (A B : ℕ → Av) : Prop where
  x : ∀ i < NI, Seg AX (A i) (gx pb i) (gx pb (i+1)) ∧ (A i).a = a i ∧ (A i).b = a (i+1)
  y : ∀ i < NJ pb, Seg AY (B i) (gy pb i) (gy pb (i+1)) ∧ (B i).a = b i ∧ (B i).b = b (i+1)
  d : ∀ j < NJ pb, ∀ i < NI, Bx (A i) (B j) ⊆ Dom
  c : ∀ᵐ x : Space, 16384^2 ≤ rr x ∨ ∃ j < NJ pb, ∃ i < NI, x ∈ Cell (A i) (B j)
lemma locate (a : ℕ → ℝ) (u n) (h : a 0 ≤ u) (k : u ≤ a n) (l : ∀ i, u ≠ a i) : ∃ i < n, u ∈ Set.Ioo (a i) (a (i+1)) := by
  induction n with
  --> k : u ≤ a 0  ⊢ ∃ i < 0, u ∈ Set.Ioo (a i) (a (i + 1))
  | zero => exact (l 0 (k.antisymm h)).elim
  | succ n ih =>
    --> ih : u ≤ a n → ∃ i < n, u ∈ Set.Ioo (a i) (a (i + 1));  k : u ≤ a (n + 1)
    --> ⊢ ∃ i < n + 1, u ∈ Set.Ioo (a i) (a (i + 1))
    rcases le_or_gt u (a n) with m|m
    --> m : u ≤ a n
    · obtain ⟨i,p,q⟩ := ih m; /-> i : ℕ;  p : i < n;  q : u ∈ Set.Ioo (a i) (a (i + 1)) -/ exact ⟨i,by omega,q⟩
    --> m : a n < u
    · exact ⟨n,by omega,m,k.lt_of_ne (l _)⟩
lemma grid_ex (F : Facts) {pb} (hp : pb < 2) : ∃ a b A B, Grid pb a b A B := by
  have : Nonempty Av := ⟨circ⟩
  let a i := arcosh (gx pb i); let b i := arccos (-gy pb i)
  have X i (h : i < NI) : ∃ A, Seg AX A (gx pb i) (gx pb (i+1)) ∧ A.a = a i ∧ A.b = a (i+1) := by
    obtain ⟨p,q,r⟩ := f_gx F pb hp i h
    --> p : 1 ≤ gx pb i;  q : gx pb i < gx pb (i + 1);  r : 0 < kden 1 (gx pb i) (gx pb (i + 1))
    exact seg_ex AX ((arcosh_lt_arcosh (by linarith) (by linarith)).2 q) (cosh_arcosh p) (cosh_arcosh (by linarith)) (fun u k => sinh_pos_iff.2 ((arcosh_nonneg p).trans_lt k.1)) r
  have Y i (h : i < NJ pb) : ∃ A, Seg AY A (gy pb i) (gy pb (i+1)) ∧ A.a = b i ∧ A.b = b (i+1) := by
    obtain ⟨p,q,s,r⟩ := f_gy F pb hp i h
    --> p : -1 ≤ gy pb i;  q : gy pb i < gy pb (i + 1);  s : gy pb (i + 1) ≤ 1
    --> r : 0 < kden (-1) (gy pb i) (gy pb (i + 1))
    exact seg_ex AY (arccos_lt_arccos (by linarith) (by linarith) (by linarith)) (neg_eq_iff_eq_neg.2 (cos_arccos (by linarith) (by linarith))) (neg_eq_iff_eq_neg.2 (cos_arccos (by linarith) (by linarith))) (fun u k => sin_pos_of_pos_of_lt_pi ((arccos_nonneg _).trans_lt k.1) (k.2.trans_le (arccos_le_pi _))) r
  choose! A X using X; choose! B Y using Y
  --> A : ℕ → Av
  --> X : ∀ i < NI, Seg AX (A i) (gx pb i) (gx pb (i + 1)) ∧ (A i).a = a i ∧ (A i).b = a (i + 1)
  --> B : ℕ → Av
  --> Y : ∀ i < NJ pb, Seg AY (B i) (gy pb i) (gy pb (i + 1)) ∧ (B i).a = b i ∧ (B i).b = b (i + 1)
  refine ⟨a,b,A,B,X,Y,fun j hj i hi p ⟨r,s,t⟩ => ?_,?_⟩
  --> j : ℕ;  hj : j < NJ pb;  i : ℕ;  hi : i < NI;  p : R3;  x✝ : p ∈ Bx (A i) (B j)
  --> r : p 0 ∈ Set.Ioo (-π) π;  s : p 1 ∈ Set.Ioo (B j).a (B j).b;  t : p 2 ∈ Set.Ioo (A i).a (A i).b
  --> ⊢ p ∈ Dom
  · rw [(Y j hj).2.1,(Y j hj).2.2] at s; rw [(X i hi).2.1] at t
    --> s : p 1 ∈ Set.Ioo (b j) (b (j + 1));  t : p 2 ∈ Set.Ioo (a i) (A i).b
    exact ⟨r,⟨(arccos_nonneg _).trans_lt s.1,s.2.trans_le (arccos_le_pi _)⟩,(arcosh_nonneg (f_gx F pb hp i hi).1).trans_lt t.1⟩
  --> ⊢ ∀ᵐ (x : Space), 16384 ^ 2 ≤ rr x ∨ ∃ j < NJ pb, ∃ i < NI, x ∈ Cell (A i) (B j)
  filter_upwards [pm_ae a b]; rintro _ ⟨u,v,t,hu,hv,ht,rfl,na,nb⟩
  --> u v t : ℝ;  hu : 0 ≤ u;  hv : v ∈ Set.Icc 0 π;  ht : t ∈ Set.Ioo (-π) π;  na : ∀ (i : ℕ), u ≠ a i
  --> nb : ∀ (i : ℕ), v ≠ b i
  --> ⊢ 16384 ^ 2 ≤ rr (pm u v t) ∨ ∃ j < NJ pb, ∃ i < NI, pm u v t ∈ Cell (A i) (B j)
  obtain ⟨e1,e2,e3,e4⟩ := f_ends F pb hp
  --> e1 : gx pb 0 = 1;  e2 : 13000 ≤ gx pb NI;  e3 : gy pb 0 = -1;  e4 : gy pb (NJ pb) = 1
  rcases le_total u (a NI) with k|k
  --> k : u ≤ a NI
  · obtain ⟨i,hi,p⟩ := locate a u NI (by simpa [a,e1,arcosh]) k na
    --> i : ℕ;  hi : i < NI;  p : u ∈ Set.Ioo (a i) (a (i + 1))
    obtain ⟨j,hj,q⟩ := locate b v (NJ pb) (by simpa [b,e3] using hv.1) (by simpa [b,e4] using hv.2) nb
    --> j : ℕ;  hj : j < NJ pb;  q : v ∈ Set.Ioo (b j) (b (j + 1))
    rw [← (Y j hj).2.1,← (Y j hj).2.2] at q; rw [← (X i hi).2.1,← (X i hi).2.2] at p
    --> p : u ∈ Set.Ioo (A i).a (A i).b;  q : v ∈ Set.Ioo (B j).a (B j).b
    exact .inr ⟨j,hj,i,hi,![t,v,u],⟨ht,q,p⟩,rfl⟩
  --> k : a NI ≤ u
  · have := cosh_strictMonoOn.monotoneOn (arcosh_nonneg (x := gx pb NI) (by linarith)) hu k
    --> this : cosh (arcosh (gx pb NI)) ≤ cosh u
    rw [cosh_arcosh (by linarith)] at this
    --> this : gx pb NI ≤ cosh u
    left; rw [rr,pm_PP,pm2]; /-> ⊢ 16384 ^ 2 ≤ 1.274 ^ 2 * (cosh u ^ 2 - 1) * (1 - (-cos v) ^ 2) + (-1.274 * cosh u * cos v) ^ 2 -/ nlinarith [sq_nonneg (cos v)]
lemma loc_u {n} {a : ℕ → ℝ} {A : ℕ → Av} (h : ∀ i < n, (A i).a = a i ∧ (A i).b = a (i+1)) {i j u} (hi : i < n) (hj : j < n) (p : u ∈ Set.Ioo (A i).a (A i).b) (q : u ∈ Set.Ioo (A j).a (A j).b) : i=j := by
  have m i j (l : i ≤ j) (k : j < n) : a i ≤ a j := by
    induction j,l using Nat.le_induction with
    --> k : i < n  ⊢ a i ≤ a i
    | base => rfl
    --> hj : j✝¹ < n;  q : u ∈ Set.Ioo (A j✝¹).a (A j✝¹).b;  ih : j < n → a i ≤ a j;  k : j + 1 < n
    --> ⊢ a i ≤ a (j + 1)
    | succ j l ih => have := h j (by omega); /-> this : (A j).a = a j ∧ (A j).b = a (j + 1) -/ linarith [ih (by omega),(A j).ab,this.1,this.2]
  rcases lt_trichotomy i j with l|l|l
  --> l : i < j
  · linarith [m (i+1) j l hj,(h i hi).2,(h j hj).1,p.2,q.1]
  --> l : i = j
  · exact l
  --> l : j < i
  · linarith [m (j+1) i l hi,(h i hi).1,(h j hj).2,p.1,q.2]
def Jx (y : Space) := ‖y-!₂[0,0,1.274]‖*‖y-!₂[0,0,-1.274]‖/1.274^2
lemma pm_J (u v t) : Jx (pm u v t) = JJ u v := by
  rw [Jx,← sq_eq_sq₀ (by positivity) (by rw [JJ_eq]; positivity),div_pow,mul_pow,nrm_ax,nrm_ax,pm_PP,pm2,JJ]; /-> ⊢ (1.274 ^ 2 * (cosh u ^ 2 - 1) * (1 - (-cos v) ^ 2) + (-1.274 * cosh u * cos v - 1.274) ^ 2) * (1.274 ^ 2 * (cosh u ^ 2 - 1) * (1 - (-cos v) ^ 2) + (-1.274 * cosh u * cos v - -1.274) ^ 2) / (1.274 ^ 2) ^ 2 = (cosh u ^ 2 - cos v ^ 2) ^ 2 -/ ring
section
variable {pb : ℕ} {a b : ℕ → ℝ} {A B : ℕ → Av} (G : Grid pb a b A B)
include G
lemma Grid.pick {i j x} (hj : j < NJ pb) (hi : i < NI) (h : x ∈ Cell (A i) (B j)) (f : ℕ → ℕ → Space → ℝ) : ∑ j ∈ range (NJ pb), ∑ i ∈ range NI, (Cell (A i) (B j)).indicator (f i j) x = f i j x := by
  rw [← sum_product',sum_eq_single_of_mem (j,i) (by simp [hi,hj]),Set.indicator_of_mem h]
  --> ⊢ ∀ b ∈ range (NJ pb) ×ˢ range NI, b ≠ (j, i) → (Cell (A b.2) (B b.1)).indicator (f b.2 b.1) x = 0
  rintro ⟨l,k⟩ m e; simp only [mem_product,mem_range] at m
  --> l k : ℕ;  e : (l, k) ≠ (j, i);  m : l < NJ pb ∧ k < NI
  --> ⊢ (Cell (A (l, k).2) (B (l, k).1)).indicator (f (l, k).2 (l, k).1) x = 0
  refine Set.indicator_of_notMem (s := Cell (A k) (B l)) (fun ⟨q,hq,r⟩ => e ?_) _
  --> x✝ : x ∈ Cell (A k) (B l);  q : R3;  hq : q ∈ Bx (A k) (B l);  r : pmap q = x.ofLp  ⊢ (l, k) = (j, i)
  obtain ⟨p,hp,s⟩ := h
  --> p : R3;  hp : p ∈ Bx (A i) (B j);  s : pmap p = x.ofLp
  obtain rfl := pm_inj (G.d j hj i hi hp) (G.d l m.1 k m.2 hq) (s.trans r.symm)
  --> hq : p ∈ Bx (A k) (B l);  r : pmap p = x.ofLp
  exact Prod.ext (loc_u (fun i h => (G.y i h).2) m.1 hj hq.2.1 hp.2.1) (loc_u (fun i h => (G.x i h).2) m.2 hi hq.2.2 hp.2.2)
lemma Grid.rng {i j} (hj : j < NJ pb) (hi : i < NI) : OnC (A i) (B j) fun u v => Jlo pb i j ≤ JJ u v ∧ JJ u v ≤ Jhi pb i j ∧ az pb i j ≤ 1/sinh u^2+1/sin v^2 := by
  intro u hu v hv
  --> u : ℝ;  hu : u ∈ Set.Ioo (A i).a (A i).b;  v : ℝ;  hv : v ∈ Set.Ioo (B j).a (B j).b
  --> ⊢ Jlo pb i j ≤ JJ u v ∧ JJ u v ≤ Jhi pb i j ∧ az pb i j ≤ 1 / sinh u ^ 2 + 1 / sin v ^ 2
  obtain ⟨s,x0,x1⟩ := (G.x i hi).1.mem u hu; obtain ⟨t,y0,y1⟩ := (G.y j hj).1.mem v hv
  --> s : 0 < AX.m u;  x0 : gx pb i < AX.X u;  x1 : AX.X u < gx pb (i + 1);  t : 0 < AY.m v
  --> y0 : gy pb j < AY.X v;  y1 : AY.X v < gy pb (j + 1)
  have g : 0 < gx pb i := (G.x i hi).1.xa ▸ cosh_pos _
  simp only [AX,AY] at s x0 x1 t y0 y1
  --> s : 0 < sinh u;  x0 : gx pb i < cosh u;  x1 : cosh u < gx pb (i + 1);  t : 0 < sin v
  --> y0 : gy pb j < -cos v;  y1 : -cos v < gy pb (j + 1)
  have a := pow_le_pow_left₀ g.le x0.le 2; have b := pow_le_pow_left₀ (cosh_pos u).le x1.le 2
  --> G : Grid pb a✝ b✝ A B;  a : gx pb i ^ 2 ≤ cosh u ^ 2;  b : cosh u ^ 2 ≤ gx pb (i + 1) ^ 2
  have c : cos v^2 ≤ max (gy pb j^2) (gy pb (j+1)^2) := by
    rcases le_total 0 (cos v) with k|k
    --> k : 0 ≤ cos v
    · exact le_max_of_le_left (by nlinarith only [k,y0])
    --> k : cos v ≤ 0
    · exact le_max_of_le_right (by nlinarith only [k,y1])
  have d : ylo pb j ≤ cos v^2 := by
    simp only [ylo,min_le_iff]
    --> ⊢ gy pb j * gy pb (j + 1) ≤ cos v ^ 2 ∨ gy pb j ^ 2 ≤ cos v ^ 2 ∨ gy pb (j + 1) ^ 2 ≤ cos v ^ 2
    rcases le_total 0 (gy pb j) with k|k
    --> k : 0 ≤ gy pb j
    · right; left; /-> ⊢ gy pb j ^ 2 ≤ cos v ^ 2 -/ nlinarith only [k,y0]
    --> k : gy pb j ≤ 0
    rcases le_total 0 (gy pb (j+1)) with l|l
    --> l : 0 ≤ gy pb (j + 1)
    · left; /-> ⊢ gy pb j * gy pb (j + 1) ≤ cos v ^ 2 -/ nlinarith only [k,l,sq_nonneg (cos v)]
    --> l : gy pb (j + 1) ≤ 0
    · right; right; /-> ⊢ gy pb (j + 1) ^ 2 ≤ cos v ^ 2 -/ nlinarith only [l,y1]
  exact ⟨sub_le_sub a c,sub_le_sub b d,add_le_add (one_div_le_one_div_of_le (pow_pos s 2) (by rw [sinh_sq]; linarith)) (one_div_le_one_div_of_le (pow_pos t 2) (by rw [sin_sq]; /-> ⊢ 1 - cos v ^ 2 ≤ 1 - ylo pb j -/ linarith))⟩
lemma Grid.fnorm {i j k} (hj : j < NJ pb) (hi : i < NI) (h : Fd pb k i j = 0 ∨ 0 < Jlo pb i j) :
    BC ((Cell (A i) (B j)).indicator fun x => Fd pb k i j/Jx x) ∧ ∫ x, (Cell (A i) (B j)).indicator (fun x => Fd pb k i j/Jx x) x^2 ≤ cV*fn pb k i j := by
  by_cases z : Fd pb k i j = 0
  --> z : Fd pb k i j = 0
  · simp [fn,z]; /-> ⊢ BC fun x => 0 -/ exact CC.bc ⟨continuous_const,.zero⟩
  --> z : ¬Fd pb k i j = 0
  have h := h.resolve_left z
  --> h : 0 < Jlo pb i j
  have S := (G.x i hi).1; have T := (G.y j hj).1; have D := G.d j hj i hi; have R := G.rng hj hi
  --> S : Seg AX (A i) (gx pb i) (gx pb (i + 1));  T : Seg AY (B j) (gy pb j) (gy pb (j + 1))
  --> D : Bx (A i) (B j) ⊆ Dom
  --> R : OnC (A i) (B j) fun u v => Jlo pb i j ≤ JJ u v ∧ JJ u v ≤ Jhi pb i j ∧ az pb i j ≤ 1 / sinh u ^ 2 + 1 / sin v ^ 2
  rw [fn,if_neg z]; generalize Fd pb k i j = c
  --> c : ℝ
  --> ⊢ BC ((Cell (A i) (B j)).indicator fun x => c / Jx x) ∧ ∫ (x : Space), (Cell (A i) (B j)).indicator (fun x => c / Jx x) x ^ 2 ≤ cV * (Ar pb i j * c ^ 2 * (Jlo pb i j + Jhi pb i j - Jm pb i j) / (Jlo pb i j * Jhi pb i j))
  set f := (Cell (A i) (B j)).indicator fun x => c/Jx x with hf
  --> ⊢ BC f ∧ ∫ (x : Space), f x ^ 2 ≤ …
  have bc : BC f := by
    refine ⟨Measurable.indicator (by unfold Jx; fun_prop) (cell_m D),?_,‖c‖/Jlo pb i j,fun x => ?_⟩
    --> ⊢ HasCompactSupport f
    · refine .intro (((isCompact_Icc (a := (A i).a) (b := (A i).b)).prod ((isCompact_Icc (a := (B j).a) (b := (B j).b)).prod (isCompact_Icc (a := -π) (b := π)))).image (f := fun p => pm p.1 p.2.1 p.2.2) (by unfold pm; fun_prop)) fun x k => Set.indicator_of_notMem (s := Cell (A i) (B j)) (fun ⟨p,l,e⟩ => k ⟨(p 2,p 1,p 0),⟨Set.Ioo_subset_Icc_self l.2.2,Set.Ioo_subset_Icc_self l.2.1,Set.Ioo_subset_Icc_self l.1⟩,by dsimp only; unfold pmap at e; exact WithLp.ofLp_injective 2 e⟩) _
    --> x : Space  ⊢ ‖f x‖ ≤ ‖c‖ / Jlo pb i j
    by_cases k : x ∈ Cell (A i) (B j)
    --> h✝ : Fd pb k✝ i j = 0 ∨ 0 < Jlo pb i j;  z : ¬Fd pb k✝ i j = 0;  k : x ∈ Cell (A i) (B j)
    · rw [hf,Set.indicator_of_mem k]; revert x; refine cell_all fun u hu v hv t => ?_
      --> k : ℕ;  z : ¬Fd pb k i j = 0;  u : ℝ;  hu : u ∈ Set.Ioo (A i).a (A i).b;  v : ℝ
      --> hv : v ∈ Set.Ioo (B j).a (B j).b;  t : ℝ  ⊢ ‖c / Jx (pm u v t)‖ ≤ ‖c‖ / Jlo pb i j
      rw [norm_div,pm_J]; gcongr; /-> ⊢ Jlo pb i j ≤ ‖JJ u v‖ -/ exact (R u hu v hv).1.trans (le_abs_self _)
    --> h✝ : Fd pb k✝ i j = 0 ∨ 0 < Jlo pb i j;  z : ¬Fd pb k✝ i j = 0;  k : x ∉ Cell (A i) (B j)
    · rw [hf,Set.indicator_of_notMem k,norm_zero]; /-> ⊢ 0 ≤ ‖c‖ / Jlo pb i j -/ positivity
  refine ⟨bc,?_⟩
  --> ⊢ ∫ (x : Space), f x ^ 2 ≤ cV * (Ar pb i j * c ^ 2 * (Jlo pb i j + Jhi pb i j - Jm pb i j) / (Jlo pb i j * Jhi pb i j))
  have h2 : 0 < Jhi pb i j := by
    obtain ⟨u,hu⟩ := exists_between (A i).ab; obtain ⟨v,hv⟩ := exists_between (B j).ab
    --> u : ℝ;  hu : (A i).a < u ∧ u < (A i).b;  v : ℝ;  hv : (B j).a < v ∧ v < (B j).b
    linarith [(R u hu v hv).1,(R u hu v hv).2.1]
  have e x : f x^2 = (Cell (A i) (B j)).indicator (fun x => (c/Jx x)^2) x := by by_cases k : x ∈ Cell (A i) (B j) <;> simp [hf,k]
  have cn : Continuous fun J => c^2/max (Jlo pb i j) J := continuous_const.div (by fun_prop) fun _ => by positivity
  obtain ⟨q,hq⟩ : ∃ q, q = fun J => c^2/max (Jlo pb i j) J := ⟨_,rfl⟩
  rw [← hq] at cn
  --> cn : Continuous q
  simp only [e]
  --> ⊢ ∫ (x : Space), (Cell (A i) (B j)).indicator (fun x => (c / Jx x) ^ 2) x ≤ …
  rw [integral_indicator (cell_m D),cell_eq S T D (h := fun u v _ => q (AX.X u^2-AY.X v^2)) (by fun_prop) fun u hu v hv t => by
    --> u : ℝ;  hu : u ∈ Set.Ioo (A i).a (A i).b;  v : ℝ;  hv : v ∈ Set.Ioo (B j).a (B j).b;  t : ℝ
    --> ⊢ JJ u v * (c / Jx (pm u v t)) ^ 2 = q (AX.X u ^ 2 - AY.X v ^ 2)
    rw [show AX.X u^2-AY.X v^2 = JJ u v by simp [AX,AY,JJ]]; simp only [hq,pm_J,max_eq_right (R u hu v hv).1]; field_simp,av3,av_const]
  --> ⊢ cV * ((gx pb (i + 1) - gx pb i) * (gy pb (j + 1) - gy pb j) * av (B j) fun v => av (A i) fun u => q (AX.X u ^ 2 - AY.X v ^ 2)) ≤ …
  refine mul_le_mul_of_nonneg_left ?_ cV0.le
  --> ⊢ … ≤ … / (Jlo pb i j * Jhi pb i j)
  obtain ⟨K,K0,hK⟩ : ∃ K, 0 ≤ K ∧ K = c^2/(Jlo pb i j*Jhi pb i j) := ⟨_,by positivity,rfl⟩
  have l v (hv : v ∈ Set.Ioo (B j).a (B j).b) u (hu : u ∈ Set.Ioo (A i).a (A i).b) : q (AX.X u^2-AY.X v^2) ≤ K*(Jlo pb i j+Jhi pb i j-(AX.X u^2-AY.X v^2)) := by
    obtain ⟨r,s,-⟩ := R u hu v hv
    --> r : Jlo pb i j ≤ JJ u v;  s : JJ u v ≤ Jhi pb i j
    rw [show AX.X u^2-AY.X v^2 = JJ u v by simp [AX,AY,JJ]]; simp only [hq,max_eq_right r]
    --> ⊢ c ^ 2 / JJ u v ≤ K * (Jlo pb i j + Jhi pb i j - JJ u v)
    rw [hK,div_mul_eq_mul_div,div_le_div_iff₀ (h.trans_le r) (by positivity)]; /-> ⊢ c ^ 2 * (Jlo pb i j * Jhi pb i j) ≤ c ^ 2 * (Jlo pb i j + Jhi pb i j - JJ u v) * JJ u v -/ linear_combination c^2*mul_nonneg (sub_nonneg.2 r) (sub_nonneg.2 s)
  have l := av_mono (B j) fun v hv => av_mono (A i) (l v hv)
  --> l : (av (B j) fun v => av (A i) fun u => q (AX.X u ^ 2 - AY.X v ^ 2)) ≤ av (B j) fun v => av (A i) fun u => …
  avs at l
  --> l : … ≤ K * (Jlo pb i j + Jhi pb i j - ((av (A i) fun u => AX.X u ^ 2) - av (B j) fun u => AY.X u ^ 2))
  have x0 := sub_pos.2 S.lt; have y0 := sub_pos.2 T.lt
  --> x0 : 0 < gx pb (i + 1) - gx pb i;  y0 : 0 < gy pb (j + 1) - gy pb j
  have m := av_jen (A i) fun u => AX.X u; rw [S.mid] at m
  --> m : ((gx pb i + gx pb (i + 1)) / 2) ^ 2 ≤ av (A i) fun u => AX.X u ^ 2
  have n : av (B j) (fun u => AY.X u^2) ≤ (gy pb j^2+gy pb (j+1)^2)/2 := by rw [T.pow,div_le_iff₀ y0]; push_cast; /-> ⊢ (gy pb (j + 1) ^ 3 - gy pb j ^ 3) / (2 + 1) ≤ … * (gy pb (j + 1) - gy pb j) -/ linear_combination (pow_pos y0 3).le/6
  grw [l,← m,n]; rw [hK,Ar,Jm]; apply le_of_eq; /-> ⊢ … * (c ^ 2 / (Jlo pb i j * Jhi pb i j) * (Jlo pb i j + Jhi pb i j - (((gx pb i + gx pb (i + 1)) / 2) ^ 2 - (gy pb j ^ 2 + gy pb (j + 1) ^ 2) / 2))) = (gx pb (i + 1) - gx pb i) * (gy pb (j + 1) - gy pb j) * c ^ 2 * (Jlo pb i j + Jhi pb i j - (((gx pb i + gx pb (i + 1)) / 2) ^ 2 - (gy pb j ^ 2 + gy pb (j + 1) ^ 2) / 2)) / (Jlo pb i j * Jhi pb i j) -/ ring
lemma Grid.mom (k) (h : ∀ j < NJ pb, ∀ i < NI, Fd pb k i j = 0 ∨ 0 < Jlo pb i j) : ∃ f : Space → ℝ, BC f ∧ ∫ x, f x^2 ≤ ∑ j ∈ range (NJ pb), ∑ i ∈ range NI, fn pb k i j ∧
    ∀ φ, Test φ → (∫ x, f x*φ x)^2 = cV*(∑ j ∈ range (NJ pb), ∑ i ∈ range NI, ff pb 0 k i j*av3 (A i) (B j) fun u v t => φ (pm u v t))^2 := by
  let g i j := (Cell (A i) (B j)).indicator fun x => Fd pb k i j/Jx x
  have N {j i} (hj : j ∈ range (NJ pb)) (hi : i ∈ range NI) := G.fnorm (mem_range.1 hj) (mem_range.1 hi) (h j (mem_range.1 hj) i (mem_range.1 hi))
  --> N : ∀ {j i : ℕ}, j ∈ range (NJ pb) → i ∈ range NI → BC ((Cell (A i) (B j)).indicator fun x => Fd pb k i j / Jx x) ∧ ∫ (x : Space), (Cell (A i) (B j)).indicator (fun x => Fd pb k i j / Jx x) x ^ 2 ≤ cV * fn pb k i j
  have bs (s : Finset ℕ) (f : ℕ → Space → ℝ) (h : ∀ i ∈ s, BC (f i)) : BC fun x => ∑ i ∈ s, f i x := by
    rw [← Finset.sum_fn]; /-> ⊢ BC (∑ c ∈ s, f c) -/ exact sum_induction _ BC (fun _ _ ⟨a,b,C,c⟩ ⟨d,e,D,f⟩ => ⟨a.add d,b.add e,C+D,fun x => norm_add_le_of_le (c x) (f x)⟩) (CC.bc ⟨continuous_const,.zero⟩) h
  let f x := ∑ j ∈ range (NJ pb), ∑ i ∈ range NI, g i j x
  obtain ⟨m,s,C,c⟩ : BC f := bs _ _ fun j hj => bs _ _ fun i hi => (N hj hi).1
  have c0 := cV0
  --> c0 : 0 < cV
  have r : √cV⁻¹^2 = cV⁻¹ := sq_sqrt (by positivity)
  refine ⟨fun x => √cV⁻¹*f x,⟨m.const_mul _,s.mul_left,_,fun x => norm_mul_le_of_le le_rfl (c x)⟩,?_,fun φ T => ?_⟩
  --> ⊢ ∫ (x : Space), (fun x => √cV⁻¹ * f x) x ^ 2 ≤ ∑ j ∈ range (NJ pb), ∑ i ∈ range NI, fn pb k i j
  · have e x : f x^2 = ∑ j ∈ range (NJ pb), ∑ i ∈ range NI, g i j x^2 := by
      rw [sq]; refine (sum_mul _ _ _).trans (sum_congr rfl fun j hj => (sum_mul _ _ _).trans (sum_congr rfl fun i hi => ?_))
      --> j : ℕ;  hj : j ∈ range (NJ pb);  i : ℕ;  hi : i ∈ range NI  ⊢ g i j x * f x = g i j x ^ 2
      by_cases l : x ∈ Cell (A i) (B j)
      --> l : x ∈ Cell (A i) (B j)
      · simp only [f,g,G.pick (mem_range.1 hj) (mem_range.1 hi) l,Set.indicator_of_mem l,sq]
      --> l : x ∉ Cell (A i) (B j)
      · simp [g,l]
    simp only [mul_pow,r,integral_const_mul,e]
    --> ⊢ cV⁻¹ * ∫ (a : Space), ∑ j ∈ range (NJ pb), ∑ i ∈ range NI, g i j a ^ 2 ≤ …
    rw [(hi_sum _ fun j hj => hi_sum _ fun i k => hi ((N hj k).1.lp 2).integrable_sq).2,inv_mul_le_iff₀ c0]; simp only [mul_sum]
    --> ⊢ ∑ i ∈ range (NJ pb), ∑ i_1 ∈ range NI, ∫ (x : Space), (Cell (A i_1) (B i)).indicator (fun x => Fd pb k i_1 i / Jx x) x ^ 2 ≤ ∑ x ∈ range (NJ pb), ∑ i ∈ range NI, cV * fn pb k i x
    exact sum_le_sum fun j hj => sum_le_sum fun i hi => (N hj hi).2
  --> φ : Space → ℝ;  T : Test φ  ⊢ (∫ (x : Space), (fun x => √cV⁻¹ * f x) x * φ x) ^ 2 = …
  have : ∫ x, f x*φ x = cV*∑ j ∈ range (NJ pb), ∑ i ∈ range NI, ff pb 0 k i j*av3 (A i) (B j) fun u v t => φ (pm u v t) := by
    simp only [f,sum_mul,mul_sum]
    --> ⊢ ∫ (x : Space), ∑ x_1 ∈ range (NJ pb), ∑ i ∈ range NI, g i x_1 x * φ x = ∑ x ∈ range (NJ pb), ∑ i ∈ range NI, cV * (ff pb 0 k i x * av3 (A i) (B x) fun u v t => φ (pm u v t))
    refine (hi_sum _ fun j hj => hi_sum _ fun i hi => ⟨(N hj hi).1.mi T.cc.bc,?_⟩).2
    --> j : ℕ;  hj : j ∈ range (NJ pb);  i : ℕ;  hi : i ∈ range NI
    --> ⊢ ∫ (x : Space), (Cell (A i) (B j)).indicator (fun x => Fd pb k i j / Jx x) x * φ x = cV * (ff pb 0 k i j * av3 (A i) (B j) fun u v t => φ (pm u v t))
    rw [mem_range] at hi hj
    --> hj : j < NJ pb;  hi : i < NI
    simp only [← Set.indicator_mul_left]
    --> ⊢ ∫ (x : Space), (Cell (A i) (B j)).indicator (fun j_1 => Fd pb k i j / Jx j_1 * φ j_1) x = …
    rw [integral_indicator (cell_m (G.d j hj i hi)),cell_eq (G.x i hi).1 (G.y j hj).1 (G.d j hj i hi) (h := fun u v t => Fd pb k i j*φ (pm u v t)) (by have := T.cc.1; unfold pm; fun_prop) fun u hu v hv t => by
      --> u : ℝ;  hu : u ∈ Set.Ioo (A i).a (A i).b;  v : ℝ;  hv : v ∈ Set.Ioo (B j).a (B j).b;  t : ℝ
      --> ⊢ JJ u v * (Fd pb k i j / Jx (pm u v t) * φ (pm u v t)) = Fd pb k i j * φ (pm u v t)
      have : 0 < sinh u := ((G.x i hi).1.mem u hu).1
      rw [pm_J,JJ_eq]; /-> ⊢ (sinh u ^ 2 + sin v ^ 2) * (Fd pb k i j / (sinh u ^ 2 + sin v ^ 2) * φ (pm u v t)) = Fd pb k i j * φ (pm u v t) -/ field_simp]
    --> ⊢ cV * ((gx pb (i + 1) - gx pb i) * (gy pb (j + 1) - gy pb j) * av3 (A i) (B j) fun u v t => Fd pb k i j * φ (pm u v t)) = …
    simp only [av3,av_mul,ff,if_true,Ar]; /-> ⊢ cV * (… * (Fd pb k i j * av circ fun u => av (B j) fun u_1 => av (A i) fun u_2 => φ (pm u_2 u_1 u))) = cV * ((gx pb (i + 1) - gx pb i) * (gy pb (j + 1) - gy pb j) * Fd pb k i j * av circ fun u => av (B j) fun u_1 => av (A i) fun u_2 => φ (pm u_2 u_1 u)) -/ ring
  simp only [mul_assoc,integral_const_mul,this,mul_pow,r]; /-> ⊢ cV⁻¹ * (cV ^ 2 * …) = cV * (∑ j ∈ range (NJ pb), ∑ i ∈ range NI, ff pb 0 k i j * av3 (A i) (B j) fun u v t => φ (pm u v t)) ^ 2 -/ field_simp
omit G in
def cmod (pb i j : ℕ) (l1 l2 : ℝ) (f g h : ℝ → ℝ → ℝ) (u v : ℝ) := Pd pb i j*g u v^2+Pd pb i j*h u v^2+Wd pb i j*f u v^2+(l1*nrmd (gx pb i) (gx pb (i+1)) (AX.X u)+l2*nrmd (gy pb j) (gy pb (j+1)) (AY.X v))*f u v^2
lemma Grid.plane (F : Facts) (hp : pb < 2) (l1 l2 : ℕ → ℕ → ℝ) (hl : ∀ j < NJ pb, ∀ i < NI, |l1 j i|+|l2 j i| ≤ Ld pb i j) (f g h : ℝ → ℝ → ℝ) (cf : Continuous ↿f) (cg : Continuous ↿g) (ch : Continuous ↿h)
    (d : ∀ u v, HasDerivAt (f · v) (g u v) u) (d' : ∀ u v, HasDerivAt (f u ·) (h u v) v) :
    ∑ j ∈ range (NJ pb), ∑ i ∈ range NI, Qc pb 0 (fun i j => av (B j) fun v => av (A i) fun u => f u v) i j ≤ ∑ j ∈ range (NJ pb), ∑ i ∈ range NI, Ar pb i j*av (B j) fun v => av (A i) fun u => cmod pb i j (l1 j i) (l2 j i) f g h u v := by
  set c := fun i j => av (B j) fun v => av (A i) fun u => f u v
  --> ⊢ ∑ j ∈ range (NJ pb), ∑ i ∈ range NI, Qc pb 0 c i j ≤ …
  have P := f_cpos F pb hp
  --> P : ∀ j < NJ pb, ∀ i < NI, 0 ≤ Ld pb i j ∧ 0 ≤ Pd pb i j ∧ 0 < px pb i j ∧ 0 < py pb i j ∧ 0 ≤ az pb i j ∧ ∀ k < 5, Fd pb k i j = 0 ∨ 0 < Jlo pb i j
  have ar {i j} (hj : j < NJ pb) (hi : i < NI) : 0 < Ar pb i j := mul_pos (sub_pos.2 (G.x i hi).1.lt) (sub_pos.2 (G.y j hj).1.lt)
  have X := sum_le_sum fun j (hj : j ∈ range (NJ pb)) => edges NI (fun i => Ar pb i j*px pb i j) (fun i => gx pb i^2-1) (fun i => av (B j) fun v => f (a i) v) (c · j) fun i hi => ⟨mul_pos (ar (mem_range.1 hj) hi) (P j (mem_range.1 hj) i hi).2.2.1,by simpa [AX] using And.intro (G.x i hi).1.pa (G.x i hi).1.pb⟩
  have Y := sum_le_sum fun i (hi : i ∈ range NI) => edges (NJ pb) (fun j => Ar pb i j*py pb i j) (fun j => 1-gy pb j^2) (fun j => av (A i) fun u => f u (b j)) (c i) fun j hj => ⟨mul_pos (ar hj (mem_range.1 hi)) (P j hj i (mem_range.1 hi)).2.2.2.1,by simpa [AY] using And.intro (G.y j hj).1.pa (G.y j hj).1.pb⟩
  rw [sum_comm,sum_comm (s := range NI)] at Y
  --> Y : ∑ y ∈ range (NJ pb), ∑ x ∈ range NI, (if y + 1 < NJ pb then (1 - gy pb (y + 1) ^ 2) * ser (Ar pb x y * py pb x y) (Ar pb x (y + 1) * py pb x (y + 1)) else 0) * (c x y - c x (y + 1)) ^ 2 ≤ ∑ y ∈ range (NJ pb), ∑ x ∈ range NI, Ar pb x y * py pb x y * ((1 - gy pb y ^ 2) * ((av (A x) fun u => f u (b y)) - c x y) ^ 2 + (1 - gy pb (y + 1) ^ 2) * ((av (A x) fun u => f u (b (y + 1))) - c x y) ^ 2)
  refine le_of_sub_nonneg ((sub_nonneg.2 (add_le_add X Y)).trans ?_)
  simp only [← sum_add_distrib,← sum_sub_distrib]
  refine sum_le_sum fun j hj => sum_le_sum fun i hi => ?_
  --> j : ℕ;  hj : j ∈ range (NJ pb);  i : ℕ;  hi : i ∈ range NI  ⊢ (long)
  rw [mem_range] at hi hj
  --> hj : j < NJ pb;  hi : i < NI  ⊢ (long)
  have := mul_le_mul_of_nonneg_left ((G.x i hi).1.cell (G.y j hj).1 f g h cf cg ch d d' (p := Pd pb i j) (C := Cv pb i j) (W := Wd pb i j) (le_max_left _ _) (le_max_right _ _) (hl j hj i hi) (P j hj i hi).2.2.1.le (P j hj i hi).2.2.2.1.le (c i j) rfl) (ar hj hi).le
  rw [(G.x i hi).2.1,(G.x i hi).2.2,(G.y j hj).2.1,(G.y j hj).2.2,show AX.s=1 from rfl,show AY.s = -1 from rfl,← px,← py] at this
  simp only [Qc,cx,cy,dia,cmod,Nat.cast_zero]
  linear_combination this
lemma Grid.space (F : Facts) (hp : pb < 2) (l1 l2 : ℕ → ℕ → ℝ) (hl : ∀ j < NJ pb, ∀ i < NI, |l1 j i|+|l2 j i| ≤ Ld pb i j) (f g h k : ℝ → ℝ → ℝ → ℝ) (cf : Continuous ↿f) (cg : Continuous ↿g) (ch : Continuous ↿h) (ck : Continuous ↿k)
    (d : ∀ u v t, HasDerivAt (f · v t) (g u v t) u) (d' : ∀ u v t, HasDerivAt (f u · t) (h u v t) v) (d3 : ∀ u v t, HasDerivAt (f u v ·) (k u v t) t) (p : ∀ u v, f u v π = f u v (-π)) :
    0 ≤ ∑ j ∈ range (NJ pb), ∑ i ∈ range NI, Ar pb i j*av3 (A i) (B j) (fun u v t => cmod pb i j (l1 j i) (l2 j i) (f · · t) (g · · t) (h · · t) u v+Pd pb i j*az pb i j*k u v t^2)+∑ k ∈ range 5, (∑ j ∈ range (NJ pb), ∑ i ∈ range NI, ff pb 0 k i j*av3 (A i) (B j) f)^2 := by
  obtain ⟨c,hc⟩ : ∃ c : ℕ → ℕ → ℝ → ℝ, ∀ i j t, (av (B j) fun v => av (A i) fun u => f u v t) = c i j t := ⟨_,fun _ _ _ => rfl⟩
  have cc i j : Continuous fun t => c i j t := by simp only [← hc]; /-> ⊢ Continuous fun t => av (B j) fun v => av (A i) fun u => f u v t -/ fun_prop
  obtain ⟨M,hM⟩ : ∃ M : ℕ → ℕ → ℝ → ℝ, ∀ i j t, (av (B j) fun v => av (A i) fun u => cmod pb i j (l1 j i) (l2 j i) (f · · t) (g · · t) (h · · t) u v) = M i j t := ⟨_,fun _ _ _ => rfl⟩
  have cM i j : Continuous fun t => M i j t := by simp only [← hM,cmod]; /-> ⊢ Continuous fun t => av (B j) fun v => av (A i) fun u => Pd pb i j * g u v t ^ 2 + Pd pb i j * h u v t ^ 2 + Wd pb i j * f u v t ^ 2 + (l1 j i * nrmd (gx pb i) (gx pb (i + 1)) (AX.X u) + l2 j i * nrmd (gy pb j) (gy pb (j + 1)) (AY.X v)) * f u v t ^ 2 -/ fun_prop
  have H t : 0 ≤ ∑ j ∈ range (NJ pb), ∑ i ∈ range NI, (Ar pb i j*M i j t-Qc pb 0 (c · · t) i j+Qc pb 1 (fun i j => c i j t-av circ fun t => c i j t) i j) := by
    have a := G.plane F hp l1 l2 hl (f · · t) (g · · t) (h · · t) (by fun_prop) (by fun_prop) (by fun_prop) (d · · t) (d' · · t)
    --> G : Grid pb a✝ b A B
    --> a : ∑ j ∈ range (NJ pb), ∑ i ∈ range NI, Qc pb 0 (fun i j => av (B j) fun v => av (A i) fun u => f u v t) i j ≤ ∑ j ∈ range (NJ pb), ∑ i ∈ range NI, Ar pb i j * av (B j) fun v => av (A i) fun u => cmod pb i j (l1 j i) (l2 j i) (fun x1 x2 => f x1 x2 t) (fun x1 x2 => g x1 x2 t) (fun x1 x2 => h x1 x2 t) u v
    have b := disc F hp one_lt_two fun i j => c i j t-av circ fun t => c i j t
    --> G : Grid pb a✝ b✝ A B
    --> b : 0 ≤ ∑ j ∈ range (NJ pb), ∑ i ∈ range NI, Qc pb 1 (fun i j => c i j t - av circ fun t => c i j t) i j + ∑ k ∈ range 5, (∑ j ∈ range (NJ pb), ∑ i ∈ range NI, ff pb 1 k i j * (c i j t - av circ fun t => c i j t)) ^ 2
    simp only [hc,hM] at a; simp [ff] at b
    --> a : ∑ x ∈ range (NJ pb), ∑ x_1 ∈ range NI, Qc pb 0 (fun i j => c i j t) x_1 x ≤ ∑ x ∈ range (NJ pb), ∑ x_1 ∈ range NI, Ar pb x_1 x * M x_1 x t
    --> b : 0 ≤ ∑ j ∈ range (NJ pb), ∑ i ∈ range NI, Qc pb 1 (fun i j => c i j t - av circ fun t => c i j t) i j
    simp only [sum_add_distrib,sum_sub_distrib]; /-> ⊢ 0 ≤ ∑ x ∈ range (NJ pb), ∑ x_1 ∈ range NI, Ar pb x_1 x * M x_1 x t - ∑ x ∈ range (NJ pb), ∑ x_1 ∈ range NI, Qc pb 0 (fun x1 x2 => c x1 x2 t) x_1 x + ∑ x ∈ range (NJ pb), ∑ x_1 ∈ range NI, Qc pb 1 … x_1 x -/ linarith
  have H := av_mono circ (fun t _ => H t) (by fun_prop) (by unfold Qc; fun_prop)
  --> H : (av circ fun t => 0) ≤ av circ fun t => …
  rw [av_const,av_sum _ _ _ (fun _ => by unfold Qc; fun_prop)] at H
  --> H : 0 ≤ ∑ i ∈ range (NJ pb), av circ fun t => ∑ i_1 ∈ range NI, (Ar pb i_1 i * M i_1 i t - Qc pb 0 (fun x1 x2 => c x1 x2 t) i_1 i + Qc pb 1 … i_1 i)
  refine (add_nonneg H (disc F hp two_pos fun i j => av3 (A i) (B j) f)).trans ?_
  rw [← add_assoc,← sum_add_distrib]; refine add_le_add (sum_le_sum fun j hj => ?_) le_rfl
  --> j : ℕ;  hj : j ∈ range (NJ pb)
  --> ⊢ (av circ fun t => ∑ i ∈ range NI, (Ar pb i j * M i j t - Qc pb 0 (fun x1 x2 => c x1 x2 t) i j + Qc pb 1 (fun i j => c i j t - av circ fun t => c i j t) i j)) + ∑ i ∈ range NI, Qc pb 0 (fun i j => av3 (A i) (B j) f) i j ≤ …
  rw [av_sum _ _ _ (fun _ => by unfold Qc; fun_prop),← sum_add_distrib]; refine sum_le_sum fun i hi => ?_
  --> i : ℕ;  hi : i ∈ range NI  ⊢ (av circ fun t => … + …) + … ≤ …
  rw [mem_range] at hi hj
  --> hj : j < NJ pb;  hi : i < NI
  have ar : 0 < Ar pb i j := mul_pos (sub_pos.2 (G.x i hi).1.lt) (sub_pos.2 (G.y j hj).1.lt)
  obtain ⟨-,p0,-,-,a0,-⟩ := f_cpos F pb hp j hj i hi
  --> p0 : 0 ≤ Pd pb i j;  a0 : 0 ≤ az pb i j
  have W := wirt2 (A i) (B j) f k cf ck d3 p
  --> W : (av circ fun t => ((av (B j) fun v => av (A i) fun u => f u v t) - av circ fun t => av (B j) fun v => av (A i) fun u => f u v t) ^ 2) ≤ av circ fun t => av (B j) fun v => av (A i) fun u => k u v t ^ 2
  have sp (m k : ℝ → ℝ → ℝ → ℝ) (r : ℝ) (_ : Continuous ↿m) (_ : Continuous ↿k) : av3 (A i) (B j) (fun u v t => m u v t+r*k u v t) = av3 (A i) (B j) m+r*av3 (A i) (B j) k := by unfold av3; /-> ⊢ (av circ fun t => av (B j) fun v => av (A i) fun u => (fun u v t => m u v t + r * k u v t) u v t) = (av circ fun t => av (B j) fun v => av (A i) fun u => m u v t) + r * av circ fun t => av (B j) fun v => av (A i) fun u => k u v t -/ avs
  rw [sp _ _ _ (by unfold cmod; fun_prop) (by fun_prop)]
  --> ⊢ … ≤ Ar pb i j * ((av3 (A i) (B j) fun u v t => …) + Pd pb i j * az pb i j * av3 (A i) (B j) fun u v t => k u v t ^ 2)
  simp only [av3,hc,hM,Qc] at W ⊢
  --> W : (av circ fun t => (c i j t - av circ fun t => c i j t) ^ 2) ≤ …  ⊢ (long)
  simp only [sub_sub_sub_comm (c i j _) (av circ _)]
  avs
  rw [av_dev circ (fun t => c i j t) _ (cc i j)] at W ⊢
  --> W : ((av circ fun u => c i j u ^ 2) - (2 * av circ fun t => c i j t) * av circ fun t => c i j t) + (av circ fun t => c i j t) ^ 2 ≤ …
  --> ⊢ (long)
  rw [av_dev circ (fun t => c i j t-c (i+1) j t) _ (by fun_prop),av_dev circ (fun t => c i j t-c i (j+1) t) _ (by fun_prop),av_sub circ (cc _ _) (cc _ _),av_sub circ (cc _ _) (cc _ _)]
  simp only [dia,Nat.cast_zero,Nat.cast_one]
  linear_combination (Ar pb i j*Pd pb i j*az pb i j)*W
end
lemma ob (F : Facts) {pb} (hp : pb < 2) {p w : Space → ℝ} (cp : Continuous p) (p0 : ∀ y, 0 ≤ p y) (gw : Good w) (far : ∀ y, 16384^2 ≤ rr y → 0 ≤ w y) (ok : ∀ j < NJ pb, ∀ i < NI, COK pb i j p w) : OB p w (Fn pb) := by
  obtain ⟨a,b,A,B,G⟩ := grid_ex F hp
  --> a b : ℕ → ℝ;  A B : ℕ → Av;  G : Grid pb a b A B
  choose! f bf nf mf using fun k (hk : k ∈ range 5) => G.mom k fun j hj i hi => (f_cpos F pb hp j hj i hi).2.2.2.2.2 k (mem_range.1 hk)
  --> f : ℕ → Space → ℝ;  bf : ∀ k ∈ range 5, BC (f k)
  --> nf : ∀ k ∈ range 5, ∫ (x : Space), f k x ^ 2 ≤ ∑ j ∈ range (NJ pb), ∑ i ∈ range NI, fn pb k i j
  --> mf : ∀ k ∈ range 5, ∀ (φ : Space → ℝ), Test φ → (∫ (x : Space), f k x * φ x) ^ 2 = cV * (∑ j ∈ range (NJ pb), ∑ i ∈ range NI, ff pb 0 k i j * av3 (A i) (B j) fun u v t => φ (pm u v t)) ^ 2
  choose! l1 l2 hl ok using fun j hj i hi => ok j hj i hi (G.x i hi).1.lt (G.y j hj).1.lt (f_cpos F pb hp j hj i hi).1
  --> l1 l2 : ℕ → ℕ → ℝ;  hl : ∀ j < NJ pb, ∀ i < NI, |l1 j i| + |l2 j i| ≤ Ld pb i j
  --> ok : ∀ j < NJ pb, ∀ i < NI, ∀ ξ ∈ Set.Icc (gx pb i) (gx pb (i + 1)), ∀ η ∈ Set.Icc (gy pb j) (gy pb (j + 1)), ∀ (y : Space), y.ofLp 2 = 1.274 * ξ * η → PP y = 1.274 ^ 2 * (ξ ^ 2 - 1) * (1 - η ^ 2) → (ξ ^ 2 - η ^ 2) * Vn y = -12 / 1.274 * ξ → Pd pb i j * 1.274 ^ 2 ≤ p y ∧ Wd pb i j + (l1 j i * nrmd (gx pb i) (gx pb (i + 1)) ξ + l2 j i * nrmd (gy pb j) (gy pb (j + 1)) η) ≤ (ξ ^ 2 - η ^ 2) * w y
  refine ⟨f,bf,sum_le_sum nf,fun φ T => ?_⟩
  --> φ : Space → ℝ;  T : Test φ
  --> ⊢ 0 ≤ (∫ (y : Space), p y * gr1 φ y + w y * φ y ^ 2) + ∑ k ∈ range 5, (∫ (y : Space), f k y * φ y) ^ 2
  have c0 := T.cc.1; have c1 := T.1.continuous_fderiv (by simp)
  --> c0 : Continuous φ;  c1 : Continuous (fderiv ℝ φ)
  have D y := (T.1.differentiable (by simp) y).hasFDerivAt
  --> D : ∀ (y : Space), HasFDerivAt φ (fderiv ℝ φ y) y
  have cd {f g : ℝ × ℝ × ℝ → Space} (a : Continuous f) (b : Continuous g) : Continuous fun p => fderiv ℝ φ (f p) (g p) := (c1.comp a).clm_apply b
  have cm : Continuous fun p : ℝ × ℝ × ℝ => pm p.1 p.2.1 p.2.2 := by unfold pm; /-> ⊢ Continuous fun p => (1.274 * sinh p.1 * sin p.2.1 * cos p.2.2) • ek 0 + (1.274 * sinh p.1 * sin p.2.1 * sin p.2.2) • ek 1 + (-1.274 * cosh p.1 * cos p.2.1) • ek 2 -/ fun_prop
  have := G.space F hp l1 l2 hl (fun u v t => φ (pm u v t)) (fun u v t => fderiv ℝ φ (pm u v t) (pu u v t)) (fun u v t => fderiv ℝ φ (pm u v t) (pv u v t)) (fun u v t => fderiv ℝ φ (pm u v t) (pt u v t))
    (c0.comp cm) (cd cm (by unfold pu; fun_prop)) (cd cm (by unfold pv; fun_prop)) (cd cm (by unfold pt; /-> ⊢ Continuous fun p => (1.274 * sinh p.1 * sin p.2.1 * -sin p.2.2) • ek 0 + (1.274 * sinh p.1 * sin p.2.1 * cos p.2.2) • ek 1 -/ fun_prop))
    (fun u v t => (D _).comp_hasDerivAt u (pm_u u v t)) (fun u v t => (D _).comp_hasDerivAt v (pm_v u v t)) (fun u v t => (D _).comp_hasDerivAt t (pm_t u v t)) (by simp [pm])
  refine (mul_nonneg cV0.le this).trans ?_; clear this
  rw [mul_add,mul_sum,mul_sum]; refine add_le_add ?_ (sum_le_sum fun k hk => (mf k hk φ T).ge)
  --> ⊢ (∑ i ∈ range (NJ pb), cV * ∑ i_1 ∈ range NI, Ar pb i_1 i * av3 (A i_1) (B i) fun u v t => cmod pb i_1 i (l1 i i_1) (l2 i i_1) (fun x1 x2 => φ (pm x1 x2 t)) (fun x1 x2 => (fderiv ℝ φ (pm x1 x2 t)) (pu x1 x2 t)) (fun x1 x2 => (fderiv ℝ φ (pm x1 x2 t)) (pv x1 x2 t)) u v + Pd pb i_1 i * az pb i_1 i * (fderiv ℝ φ (pm u v t)) (pt u v t) ^ 2) ≤ ∫ (y : Space), p y * gr1 φ y + w y * φ y ^ 2
  have g0 y : 0 ≤ gr1 φ y := by unfold gr1; /-> ⊢ 0 ≤ ∑ k, (fderiv ℝ φ y) (ek k) ^ 2 -/ positivity
  have I : Integrable fun y => p y*gr1 φ y+w y*φ y^2 := Integrable.add (by simp only [gr1,mul_sum]; exact integrable_finset_sum _ fun k _ => ((T.d _).sq.mul cp).int) (gw _ T.cc.sq)
  have H := hi_sum (range (NJ pb)) fun j hj => hi_sum (range NI) fun i k => hi (I.indicator (cell_m (G.d j (mem_range.1 hj) i (mem_range.1 k))))
  --> H : HI (fun x => ∑ i ∈ range (NJ pb), ∑ i_1 ∈ range NI, (Cell (A i_1) (B i)).indicator (fun y => p y * gr1 φ y + w y * φ y ^ 2) x) (∑ i ∈ range (NJ pb), ∑ i_1 ∈ range NI, ∫ (x : Space), (Cell (A i_1) (B i)).indicator (fun y => p y * gr1 φ y + w y * φ y ^ 2) x)
  refine le_trans ?_ (integral_mono_ae H.1 I ?_)
  --> ⊢ … ≤ ∫ (x : Space), ∑ i ∈ range (NJ pb), ∑ i_1 ∈ range NI, (Cell (A i_1) (B i)).indicator (fun y => p y * gr1 φ y + w y * φ y ^ 2) x
  · rw [H.2]; refine sum_le_sum fun j hj => ?_; rw [mul_sum]; refine sum_le_sum fun i hi => ?_
    --> j : ℕ;  hj : j ∈ range (NJ pb);  i : ℕ;  hi : i ∈ range NI
    --> ⊢ cV * (Ar pb i j * av3 (A i) (B j) fun u v t => cmod pb i j (l1 j i) (l2 j i) (fun x1 x2 => φ (pm x1 x2 t)) … … u v + Pd pb i j * az pb i j * …) ≤ ∫ (x : Space), (Cell (A i) (B j)).indicator … x
    rw [mem_range] at hi hj
    --> hj : j < NJ pb;  hi : i < NI
    rw [integral_indicator (cell_m (G.d j hj i hi))]
    --> ⊢ … ≤ ∫ (x : Space) in Cell (A i) (B j), p x * gr1 φ x + w x * φ x ^ 2 ∂volume
    refine cell_le (G.x i hi).1 (G.y j hj).1 (G.d j hj i hi) I (by generalize fderiv ℝ φ = d at c1 ⊢; unfold cmod pm pu pv pt; fun_prop) fun u hu v hv t => ?_
    --> u : ℝ;  hu : u ∈ Set.Ioo (A i).a (A i).b;  v : ℝ;  hv : v ∈ Set.Ioo (B j).a (B j).b;  t : ℝ
    --> ⊢ … ≤ JJ u v * (p (pm u v t) * gr1 φ (pm u v t) + w (pm u v t) * φ (pm u v t) ^ 2)
    obtain ⟨s,x0,x1⟩ := (G.x i hi).1.mem u hu; obtain ⟨r,y0,y1⟩ := (G.y j hj).1.mem v hv
    --> s : 0 < AX.m u;  x0 : gx pb i < AX.X u;  x1 : AX.X u < gx pb (i + 1);  r : 0 < AY.m v
    --> y0 : gy pb j < AY.X v;  y1 : AY.X v < gy pb (j + 1)
    obtain ⟨k1,k2⟩ := ok j hj i hi _ ⟨x0.le,x1.le⟩ _ ⟨y0.le,y1.le⟩ (pm u v t) (by simp [pm2,AX,AY]) (pm_PP u v t) (pm_V u v t s)
    --> k1 : Pd pb i j * 1.274 ^ 2 ≤ p (pm u v t)
    --> k2 : Wd pb i j + (l1 j i * nrmd (gx pb i) (gx pb (i + 1)) (AX.X u) + l2 j i * nrmd (gy pb j) (gy pb (j + 1)) (AY.X v)) ≤ (AX.X u ^ 2 - AY.X v ^ 2) * w (pm u v t)
    rw [show AX.X u^2-AY.X v^2 = JJ u v by simp [AX,AY,JJ]] at k2
    --> k2 : … ≤ JJ u v * w (pm u v t)
    have J0 : 0 ≤ JJ u v := by rw [JJ_eq]; /-> ⊢ 0 ≤ sinh u ^ 2 + sin v ^ 2 -/ positivity
    have := g0 (pm u v t); have := (f_cpos F pb hp j hj i hi).2.1
    --> this✝ : 0 ≤ gr1 φ (pm u v t);  this : 0 ≤ Pd pb i j
    simp only [cmod]
    --> ⊢ Pd pb i j * (fderiv ℝ φ (pm u v t)) (pu u v t) ^ 2 + Pd pb i j * (fderiv ℝ φ (pm u v t)) (pv u v t) ^ 2 + Wd pb i j * φ (pm u v t) ^ 2 + (l1 j i * nrmd (gx pb i) (gx pb (i + 1)) (AX.X u) + l2 j i * nrmd (gy pb j) (gy pb (j + 1)) (AY.X v)) * φ (pm u v t) ^ 2 + … ≤ …
    linear_combination (JJ u v*gr1 φ (pm u v t))*k1+φ (pm u v t)^2*k2-Pd pb i j*pm_gr φ (pm u v t) u v t s.ne' r.ne'+(Pd pb i j*fderiv ℝ φ (pm u v t) (pt u v t)^2)*(G.rng hj hi u hu v hv).2.2
  --> ⊢ (fun x => ∑ i ∈ range (NJ pb), ∑ i_1 ∈ range NI, (Cell (A i_1) (B i)).indicator (fun y => p y * gr1 φ y + w y * φ y ^ 2) x) ≤ᵐ[volume] fun y => p y * gr1 φ y + w y * φ y ^ 2
  filter_upwards [G.c] with x h
  --> x : Space;  h : 16384 ^ 2 ≤ rr x ∨ ∃ j < NJ pb, ∃ i < NI, x ∈ Cell (A i) (B j)
  --> ⊢ … ≤ p x * gr1 φ x + w x * φ x ^ 2
  by_cases k : ∃ j < NJ pb, ∃ i < NI, x ∈ Cell (A i) (B j)
  --> k : ∃ j < NJ pb, ∃ i < NI, x ∈ Cell (A i) (B j)
  · obtain ⟨j,hj,i,hi,k⟩ := k; /-> j : ℕ;  hj : j < NJ pb;  i : ℕ;  hi : i < NI;  k : x ∈ Cell (A i) (B j) -/ exact (G.pick hj hi k _).le
  --> k : ¬∃ j < NJ pb, ∃ i < NI, x ∈ Cell (A i) (B j)
  rw [sum_eq_zero fun j hj => sum_eq_zero fun i hi => Set.indicator_of_notMem (fun l => k ⟨j,mem_range.1 hj,i,mem_range.1 hi,l⟩) _]
  --> ⊢ 0 ≤ p x * gr1 φ x + w x * φ x ^ 2
  exact add_nonneg (mul_nonneg (p0 x) (g0 x)) (mul_nonneg (far x (h.resolve_right k)) (sq_nonneg _))
end
noncomputable section
open MeasureTheory Finset Real Numerics
set_option maxHeartbeats 2000000
lemma ker_le (F : Facts) {pb} (hp : pb < 2) (z : ℝ) {s r : ℝ} (s0 : 0 ≤ s) (r0 : 0 ≤ r) : r*ES (KL pb) (nk pb) z (s+z^2) (r^2) ≤ 1 := by
  have := sq_nonneg z; have := sq_nonneg r
  --> this✝ : 0 ≤ z ^ 2;  this : 0 ≤ r ^ 2
  rcases le_total (16384^2) (s+z^2+r^2) with h|h
  --> h : 16384 ^ 2 ≤ s + z ^ 2 + r ^ 2
  · refine le_trans ?_ (Tail.le (T := KL pb) (z := z) (f_tKL F pb hp) (by positivity) (sq_nonneg r) (by linarith) h)
    --> ⊢ … ≤ |ES (KL pb) (nk pb) z (s + z ^ 2) (r ^ 2)| * (s + z ^ 2 + r ^ 2)
    rw [mul_comm]; /-> ⊢ ES (KL pb) (nk pb) z (s + z ^ 2) (r ^ 2) * r ≤ |ES (KL pb) (nk pb) z (s + z ^ 2) (r ^ 2)| * (s + z ^ 2 + r ^ 2) -/ exact mul_le_mul (le_abs_self _) (by nlinarith [sq_nonneg (r-1)]) r0 (abs_nonneg _)
  --> h : s + z ^ 2 + r ^ 2 ≤ 16384 ^ 2
  obtain ⟨a,b,c⟩ := f_tree F pb hp
  --> a : slab pb 0 = -16384;  b : slab pb 64 = 16384
  --> c : ∀ i < 64, tree pb 200 (root pb i) (slab pb i) (slab pb (i + 1)) 0 268435456 0 16384 = 1
  obtain ⟨z0,z1⟩ := abs_le_of_sq_le_sq' (show z^2 ≤ 16384^2 by linarith) (by norm_num)
  --> z0 : -16384 ≤ z;  z1 : z ≤ 16384
  have L n (h : z ≤ slab pb (n+1)) : ∃ i < n+1, z ∈ Set.Icc (slab pb i) (slab pb (i+1)) := by
    induction n with
    --> h : z ≤ slab pb (0 + 1)  ⊢ ∃ i < 0 + 1, z ∈ Set.Icc (slab pb i) (slab pb (i + 1))
    | zero => exact ⟨0,by simp,a ▸ z0,h⟩
    | succ n ih =>
      --> ih : z ≤ slab pb (n + 1) → ∃ i < n + 1, z ∈ Set.Icc (slab pb i) (slab pb (i + 1))
      --> h : z ≤ slab pb (n + 1 + 1)  ⊢ ∃ i < n + 1 + 1, z ∈ Set.Icc (slab pb i) (slab pb (i + 1))
      rcases le_total z (slab pb (n+1)) with k|k
      --> k : z ≤ slab pb (n + 1)
      · obtain ⟨i,p,q⟩ := ih k; /-> i : ℕ;  p : i < n + 1;  q : z ∈ Set.Icc (slab pb i) (slab pb (i + 1)) -/ exact ⟨i,by omega,q⟩
      --> k : slab pb (n + 1) ≤ z
      · exact ⟨n+1,by omega,k,h⟩
  obtain ⟨i,hi,k⟩ := L 63 (z1.trans b.ge)
  --> i : ℕ;  hi : i < 63 + 1;  k : z ∈ Set.Icc (slab pb i) (slab pb (i + 1))
  exact tree_ok (c i hi) k ⟨s0,by linarith⟩ ⟨r0,by nlinarith⟩
def K1 (pb k : ℕ) (x y : Space) := ET (KL pb k) ((x 2+y 2)/2) (((x 0+y 0)/2)^2+((x 1+y 1)/2)^2+((x 2+y 2)/2)^2) (‖x-y‖^2)
def KK (pb : ℕ) (x y : Space) := ∑ k ∈ range (nk pb), K1 pb k x y
lemma KK_le (F : Facts) {pb} (hp : pb < 2) {x y : Space} (h : x ≠ y) : KK pb x y ≤ 1/‖x-y‖ := by
  rw [le_div_iff₀' (norm_pos_iff.2 (sub_ne_zero.2 h))]; /-> ⊢ ‖x - y‖ * KK pb x y ≤ 1 -/ exact ker_le F hp _ (by positivity) (norm_nonneg _)
lemma KK_d (pb x) : KK pb x x = dgn pb x := sum_congr rfl fun k _ => by
  --> ⊢ K1 pb k x x = ET (DG pb k) (x.ofLp 2) (PP x) (x.ofLp 2 ^ 2)
  simp [K1,ET,KL,DG,pick,PP]; exact congrArg₂ _ (by ring) (congrArg _ (by ring))
lemma onsager (F : Facts) {pb} (hp : pb < 2) {n} (x : Cfg n) (q : Fin n → ℝ) : 2*∑ i, q i*phi pb (x i) ≤ ∑ i, ∑ j, q i*q j*KK pb (x i) (x j)+Gram pb := by
  have P y : phi pb y = ∑ k ∈ range (nk pb), ∑ l ∈ range 8, ET (ph pb k l) (y 2) (PP y) (y 2^2) := by
    unfold phi EV ES; induction nk pb with
    --> ⊢ ∑ k ∈ range (0 * 8), ET (PH pb k) (y.ofLp 2) (PP y) (y.ofLp 2 ^ 2) = ∑ k ∈ range 0, …
    | zero => simp
    | succ n ih =>
      --> x : Cfg n✝;  q : Fin n✝ → ℝ
      --> ih : ∑ k ∈ range (n * 8), ET (PH pb k) (y.ofLp 2) (PP y) (y.ofLp 2 ^ 2) = ∑ k ∈ range n, ∑ l ∈ range 8, ET (ph pb k l) (y.ofLp 2) (PP y) (y.ofLp 2 ^ 2)
      --> ⊢ ∑ k ∈ range ((n + 1) * 8), ET (PH pb k) (y.ofLp 2) (PP y) (y.ofLp 2 ^ 2) = ∑ k ∈ range (n + 1), …
      rw [Nat.succ_mul,sum_range_add,ih,sum_range_succ _ n]; refine congrArg _ (sum_congr rfl fun l h => ?_)
      --> l : ℕ;  h : l ∈ range 8
      --> ⊢ ET (PH pb (n * 8 + l)) (y.ofLp 2) (PP y) (y.ofLp 2 ^ 2) = ET (ph pb n l) (y.ofLp 2) (PP y) (y.ofLp 2 ^ 2)
      rw [mem_range] at h; unfold PH; /-> h : l < 8  ⊢ ET (fun c => ph pb ((n * 8 + l) / 8) ((n * 8 + l) % 8) c) (y.ofLp 2) (PP y) (y.ofLp 2 ^ 2) = … -/ rw [show (n*8+l)/8=n by omega,show (n*8+l)%8=l by omega]
  have H k (hk : k ∈ range (nk pb)) : 2*∑ i, q i*∑ l ∈ range 8, ET (ph pb k l) (x i 2) (PP (x i)) (x i 2^2) ≤ ∑ i, ∑ j, q i*q j*K1 pb k (x i) (x j)+∑ l ∈ range 8, ∑ m ∈ range 8, gram pb k l m := by
    obtain ⟨t0,c0,d0,b0⟩ := f_kpos F pb hp k (mem_range.1 hk)
    --> t0 : 0 < kd pb k 0;  c0 : 0 ≤ kd pb k 3;  d0 : 0 ≤ kd pb k 4;  b0 : ∀ l < 8, 0 < rd pb k l 0
    let w i := q i*exp (-kd pb k 1*(PP (x i)+(x i 2-kd pb k 2)^2))
    let A i : Ft := ⟨2*kd pb k 0,x i,w i,0,![w i*x i 0,w i*x i 1,w i*(x i 2-kd pb k 2)]⟩
    let B l : Ft := ⟨rd pb k l 0,![0,0,rd pb k l 1],rd pb k l 2,rd pb k l 3,![0,0,rd pb k l 4]⟩
    have N : 0 < gv (4*kd pb k 0) := gv_pos (by positivity)
    have a i j : fip (kd pb k 3) (kd pb k 4) (A i) (A j) = gv (4*kd pb k 0)*(q i*q j*K1 pb k (x i) (x j)) := by
      rw [K1,ET,show KL pb k 4+_+_+_ = -kd pb k 1*(PP (x i)+(x i 2-kd pb k 2)^2)+ -kd pb k 1*(PP (x j)+(x j 2-kd pb k 2)^2)+ -kd pb k 0*q2 (x i) (x j) by simp [KL,DG,pick,q2_norm,q2,PP,Fin.sum_univ_three]; ring,exp_add,exp_add]
      simp only [fip,A,ovl,show 2*kd pb k 0+2*kd pb k 0 = 4*kd pb k 0 by ring,show 2*kd pb k 0*(2*kd pb k 0)/(4*kd pb k 0) = kd pb k 0 by field_simp; /-> ⊢ 2 ^ 2 = 4 -/ ring]
      simp [w,KL,DG,pick,q2_norm,q2,Fin.sum_univ_three]; ring
    have b i l : fip (kd pb k 3) (kd pb k 4) (A i) (B l) = gv (4*kd pb k 0)*(q i*ET (ph pb k l) (x i 2) (PP (x i)) (x i 2^2)) := by
      rw [ET,show ph pb k l 4+_+_+_ = -kd pb k 1*(PP (x i)+(x i 2-kd pb k 2)^2)+ -(2*kd pb k 0*rd pb k l 0/(2*kd pb k 0+rd pb k l 0))*q2 (x i) ![0,0,rd pb k l 1] by simp [ph,pick,q2,PP,Fin.sum_univ_three]; ring,exp_add,← inv_mul_eq_iff_eq_mul₀ N.ne']
      --> ⊢ (gv (4 * kd pb k 0))⁻¹ * … = q i * ((ph pb k l 0 + ph pb k l 1 * (x i).ofLp 2 + ph pb k l 2 * PP (x i) + ph pb k l 3 * (x i).ofLp 2 ^ 2) * (rexp (-kd pb k 1 * (PP (x i) + ((x i).ofLp 2 - kd pb k 2) ^ 2)) * rexp (-(2 * kd pb k 0 * rd pb k l 0 / (2 * kd pb k 0 + rd pb k l 0)) * q2 (x i).ofLp ![0, 0, rd pb k l 1])))
      simp [fip,A,B,ovl,w,ph,pick,PP,Fin.sum_univ_three]; ring
    have c l m : fip (kd pb k 3) (kd pb k 4) (B l) (B m) = gv (4*kd pb k 0)*gram pb k l m := by
      rw [← inv_mul_eq_iff_eq_mul₀ N.ne']
      --> ⊢ (gv (4 * kd pb k 0))⁻¹ * fip (kd pb k 3) (kd pb k 4) (B l) (B m) = gram pb k l m
      simp [fip,B,ovl,gram,q2,Fin.sum_univ_three,sub_sq_comm (rd pb k l 1)]; ring
    have := fip_pos univ (range 8) A B (fun _ _ => mul_pos two_pos t0) (fun l h => b0 l (mem_range.1 h)) c0 d0
    --> this : 2 * ∑ i, ∑ j ∈ range 8, fip (kd pb k 3) (kd pb k 4) (A i) (B j) ≤ ∑ i, ∑ j, fip (kd pb k 3) (kd pb k 4) (A i) (A j) + ∑ i ∈ range 8, ∑ j ∈ range 8, fip (kd pb k 3) (kd pb k 4) (B i) (B j)
    simp only [a,b,c,← mul_sum] at this
    --> this : 2 * (gv (4 * kd pb k 0) * ∑ i, q i * ∑ i_1 ∈ range 8, ET (ph pb k i_1) ((x i).ofLp 2) (PP (x i)) ((x i).ofLp 2 ^ 2)) ≤ gv (4 * kd pb k 0) * ∑ i, ∑ i_1, q i * q i_1 * K1 pb k (x i) (x i_1) + gv (4 * kd pb k 0) * ∑ i ∈ range 8, ∑ i_1 ∈ range 8, gram pb k i i_1
    exact le_of_mul_le_mul_left (by linear_combination this) N
  have H := sum_le_sum H
  --> H : ∑ i ∈ range (nk pb), 2 * ∑ i_1, q i_1 * ∑ l ∈ range 8, ET (ph pb i l) ((x i_1).ofLp 2) (PP (x i_1)) ((x i_1).ofLp 2 ^ 2) ≤ ∑ i ∈ range (nk pb), (∑ i_1, ∑ j, q i_1 * q j * K1 pb i (x i_1) (x j) + ∑ l ∈ range 8, ∑ m ∈ range 8, gram pb i l m)
  simpa only [P,KK,Gram,sum_add_distrib,← mul_sum,sum_comm (s := range (nk pb)) (t := (univ : Finset (Fin n)))] using H
lemma ons (F : Facts) {pb} (hp : pb < 2) {n} (x : Cfg n) (h : ∀ i j, i ≠ j → x i ≠ x j) (q : Fin n → ℝ) (q0 : ∀ i, 0 ≤ q i) : 2*∑ i, q i*phi pb (x i) ≤ ∑ i, ∑ j, q i*q j*(1/‖x i-x j‖)+∑ i, q i*q i*dgn pb (x i)+Gram pb := by
  refine (onsager F hp x q).trans (add_le_add ?_ le_rfl)
  --> ⊢ ∑ i, ∑ j, q i * q j * KK pb (x i) (x j) ≤ …
  rw [← sum_add_distrib]; refine sum_le_sum fun i _ => ?_
  --> i : Fin n;  x✝ : i ∈ univ
  --> ⊢ ∑ j, q i * q j * KK pb (x i) (x j) ≤ ∑ j, q i * q j * (1 / ‖x i - x j‖) + q i * q i * dgn pb (x i)
  rw [← sum_erase_add _ _ (mem_univ i),KK_d,← sum_erase (a := i) (f := fun j => q i*q j*(1/‖x i-x j‖)) univ (by simp)]
  --> ⊢ ∑ x_1 ∈ univ.erase i, q i * q x_1 * KK pb (x i) (x x_1) + q i * q i * dgn pb (x i) ≤ ∑ x_1 ∈ univ.erase i, q i * q x_1 * (1 / ‖x i - x x_1‖) + q i * q i * dgn pb (x i)
  exact add_le_add (sum_le_sum fun j k => mul_le_mul_of_nonneg_left (KK_le F hp (h i j (ne_of_mem_erase k).symm)) (mul_nonneg (q0 i) (q0 j))) le_rfl
lemma Nice.add {G L H M} (a : Nice G L) (b : Nice H M) : Nice (fun y => G y+H y) fun y => L y+M y := by
  obtain ⟨s,g,h,t,d,e,l,⟨C,c⟩,k⟩ := a; obtain ⟨s',g',h',t',d',e',l',⟨C',c'⟩,k'⟩ := b
  --> s : ContDiff ℝ (↑⊤) G;  g h : Fin 3 → Space → ℝ;  t : ∀ (k : Fin 3), ContDiff ℝ (↑⊤) (g k)
  --> d : ∀ (k : Fin 3) (y : Space), HasDerivAt (fun t => G (y + t • ek k)) (g k y) 0
  --> e : ∀ (k : Fin 3) (y : Space), HasDerivAt (fun t => g k (y + t • ek k)) (h k y) 0
  --> l : ∀ (y : Space), L y = ∑ k, h k y;  k : ∀ (k : Fin 3), ∃ C, ∀ (y : Space), |g k y| ≤ C;  C : ℝ
  --> c : ∀ (y : Space), G y ≤ C;  s' : ContDiff ℝ (↑⊤) H;  g' h' : Fin 3 → Space → ℝ
  --> t' : ∀ (k : Fin 3), ContDiff ℝ (↑⊤) (g' k)
  --> d' : ∀ (k : Fin 3) (y : Space), HasDerivAt (fun t => H (y + t • ek k)) (g' k y) 0
  --> e' : ∀ (k : Fin 3) (y : Space), HasDerivAt (fun t => g' k (y + t • ek k)) (h' k y) 0
  --> l' : ∀ (y : Space), M y = ∑ k, h' k y;  k' : ∀ (k : Fin 3), ∃ C, ∀ (y : Space), |g' k y| ≤ C;  C' : ℝ
  --> c' : ∀ (y : Space), H y ≤ C'
  exact ⟨s.add s',fun k y => g k y+g' k y,fun k y => h k y+h' k y,fun k => (t k).add (t' k),fun k y => (d k y).add (d' k y),fun k y => (e k y).add (e' k y),fun y => by simp only [l,l',sum_add_distrib],⟨_,fun y => add_le_add (c y) (c' y)⟩,fun j => (k j).elim fun _ a => (k' j).elim fun _ b => ⟨_,fun y => aadd (a y) (b y)⟩⟩
lemma Nice.cv {G L H M : Space → ℝ} (a : Nice G L) (h : ∀ y, H y = G y ∧ M y = L y) : Nice H M := by rwa [funext fun y => (h y).1,funext fun y => (h y).2]
lemma lin_exp {a t q : ℝ} (h : 0 < a) (k : a*t^2 ≤ q) : |t*exp (-q)| ≤ 1+1/a := by
  have q0 : 0 ≤ q := le_trans (by positivity) k
  have : t^2 ≤ exp q/a := by rw [le_div_iff₀ h]; /-> ⊢ t ^ 2 * a ≤ rexp q -/ linarith [add_one_le_exp q]
  rw [abs_mul,abs_exp,exp_neg,mul_inv_le_iff₀ (exp_pos _)]
  --> ⊢ |t| ≤ (1 + 1 / a) * rexp q
  have u : |t| ≤ 1+t^2 := by nlinarith [sq_abs t,sq_nonneg (|t|-1)]
  linear_combination u+this+one_le_exp q0
lemma nice_g (a c : Fin 3 → ℝ) (h : ∀ k, 0 < a k) (w : ℝ) : Nice (fun y => w*exp (-∑ k, a k*(y k-c k)^2)) fun y => ∑ k, w*(4*a k^2*(y k-c k)^2-2*a k)*exp (-∑ k, a k*(y k-c k)^2) := by
  have D y k := (HasDerivAt.fun_sum (u := univ) fun j _ => (((coord_d y k j).sub_const (c j)).fun_pow 2).const_mul (a j)).fun_neg.exp
  --> D : ∀ (y : Space) (k : Fin 3), HasDerivAt (fun x => rexp (-∑ i, a i * ((y + x • ek k).ofLp i - c i) ^ 2)) (rexp (-∑ i, a i * ((y + 0 • ek k).ofLp i - c i) ^ 2) * -∑ i, a i * (↑2 * ((y + 0 • ek k).ofLp i - c i) ^ (2 - 1) * if i = k then 1 else 0)) 0
  have N (y : Space) k (_ : k ∈ univ) : 0 ≤ a k*(y k-c k)^2 := mul_nonneg (h k).le (sq_nonneg _)
  refine ⟨by fun_prop,fun k y => -2*w*a k*((y k-c k)*exp (-∑ k, a k*(y k-c k)^2)),_,fun _ => by fun_prop,fun k y => ((D y k).const_mul w).congr_deriv ?_,fun k y => ((((coord_d y k k).sub_const (c k)).fun_mul (D y k)).const_mul _).congr_deriv ?_,fun _ => rfl,⟨|w| *1,fun y => (le_abs_self _).trans (amul (ar w) ?_)⟩,fun k => ⟨_,fun y => amul (ar _) (lin_exp (h k) (single_le_sum (N y) (mem_univ k)))⟩⟩
  --> k : Fin 3;  y : Space
  --> ⊢ w * (rexp (-∑ i, a i * ((y + 0 • ek k).ofLp i - c i) ^ 2) * -∑ i, a i * (↑2 * ((y + 0 • ek k).ofLp i - c i) ^ (2 - 1) * if i = k then 1 else 0)) = (fun k y => -2 * w * a k * ((y.ofLp k - c k) * …)) k y
  · simp; /-> ⊢ w * (rexp (-∑ x, a x * (y.ofLp x - c x) ^ 2) * (a k * (2 * (y.ofLp k - c k)))) = 2 * w * a k * ((y.ofLp k - c k) * rexp (-∑ x, a x * (y.ofLp x - c x) ^ 2)) -/ ring
  --> k : Fin 3;  y : Space
  --> ⊢ -2 * w * a k * ((if k = k then 1 else 0) * rexp (-∑ i, a i * ((y + 0 • ek k).ofLp i - c i) ^ 2) + ((y + 0 • ek k).ofLp k - c k) * (rexp (-∑ i, a i * ((y + 0 • ek k).ofLp i - c i) ^ 2) * -∑ i, a i * (↑2 * ((y + 0 • ek k).ofLp i - c i) ^ (2 - 1) * if i = k then 1 else 0))) = …
  · simp; /-> ⊢ -(2 * w * a k * (rexp (-∑ x, a x * (y.ofLp x - c x) ^ 2) + -((y.ofLp k - c k) * (rexp (-∑ x, a x * (y.ofLp x - c x) ^ 2) * (a k * (2 * (y.ofLp k - c k))))))) = … * rexp (-∑ x, a x * (y.ofLp x - c x) ^ 2) -/ ring
  --> y : Space  ⊢ |rexp (-∑ k, a k * (y.ofLp k - c k) ^ 2)| ≤ 1
  · simpa using sum_nonneg (N y)
lemma nice_S (F : Facts) (n) (h : n ≤ ng) : Nice (EV GS n) (EV LG n) := by
  induction n with
  --> h : 0 ≤ ng  ⊢ Nice (EV GS 0) (EV LG 0)
  | zero => exact (nice_g 1 0 (by simp) 0).cv (by simp [EV,ES])
  | succ n ih =>
    --> ih : n ≤ ng → Nice (EV GS n) (EV LG n);  h : n + 1 ≤ ng  ⊢ Nice (EV GS (n + 1)) (EV LG (n + 1))
    obtain ⟨a,b⟩ := f_gpos F n h
    --> a : 0 < gd n 0;  b : 0 < gd n 1
    refine ((ih (by omega)).add (nice_g ![gd n 0,gd n 0,gd n 1] ![0,0,gd n 2] (fun k => by fin_cases k <;> assumption) (gd n 3))).cv fun y => ?_
    --> y : Space
    --> ⊢ EV GS (n + 1) y = EV GS n y + gd n 3 * rexp (-∑ k, ![gd n 0, gd n 0, gd n 1] k * (y.ofLp k - ![0, 0, gd n 2] k) ^ 2) ∧ EV LG (n + 1) y = EV LG n y + ∑ k, gd n 3 * (4 * ![gd n 0, gd n 0, gd n 1] k ^ 2 * (y.ofLp k - ![0, 0, gd n 2] k) ^ 2 - 2 * ![gd n 0, gd n 0, gd n 1] k) * rexp (-∑ k, ![gd n 0, gd n 0, gd n 1] k * (y.ofLp k - ![0, 0, gd n 2] k) ^ 2)
    simp only [EV,ES,sum_range_succ,add_right_inj]; simp [ET,GS,LG,pick,PP,Fin.sum_univ_three]; constructor <;> ring_nf <;> simp
lemma GS_pos (F : Facts) (y) : 0 ≤ EV GS ng y := by
  obtain ⟨a,b⟩ := f_gsq F
  --> a : ng % 3 = 0
  --> b : ∀ k < ng / 3, gd (3 * k) 0 + gd (3 * k + 2) 0 = 2 * gd (3 * k + 1) 0 ∧ gd (3 * k) 1 + gd (3 * k + 2) 1 = 2 * gd (3 * k + 1) 1 ∧ gd (3 * k + 1) 2 = gd (3 * k) 2 ∧ gd (3 * k + 2) 2 = gd (3 * k) 2 ∧ 0 < gd (3 * k) 3 ∧ gd (3 * k + 1) 3 ^ 2 ≤ 4 * gd (3 * k) 3 * gd (3 * k + 2) 3
  have H n (h : n ≤ ng/3) : 0 ≤ EV GS (3*n) y := by
    induction n with
    --> h : 0 ≤ ng / 3  ⊢ 0 ≤ EV GS (3 * 0) y
    | zero => simp [EV,ES]
    | succ n ih =>
      --> ih : n ≤ ng / 3 → 0 ≤ EV GS (3 * n) y;  h : n + 1 ≤ ng / 3  ⊢ 0 ≤ EV GS (3 * (n + 1)) y
      have ih := ih (by omega); obtain ⟨p,q,r,s,t,u⟩ := b n h
      --> ih : 0 ≤ EV GS (3 * n) y;  p : gd (3 * n) 0 + gd (3 * n + 2) 0 = 2 * gd (3 * n + 1) 0
      --> q : gd (3 * n) 1 + gd (3 * n + 2) 1 = 2 * gd (3 * n + 1) 1;  r : gd (3 * n + 1) 2 = gd (3 * n) 2
      --> s : gd (3 * n + 2) 2 = gd (3 * n) 2;  t : 0 < gd (3 * n) 3
      --> u : gd (3 * n + 1) 3 ^ 2 ≤ 4 * gd (3 * n) 3 * gd (3 * n + 2) 3
      let e k := exp ((-gd k 0*PP y-gd k 1*(y 2-gd k 2)^2)/2)
      have E k : ET (GS k) (y 2) (PP y) (y 2^2) = gd k 3*(e k*e k) := by simp [e,ET,GS,pick,← exp_add]; left; /-> ⊢ -(gd k 1 * gd k 2 ^ 2) + 2 * gd k 1 * gd k 2 * y.ofLp 2 + -(gd k 0 * PP y) + -(gd k 1 * y.ofLp 2 ^ 2) = -(gd k 0 * PP y) - gd k 1 * (y.ofLp 2 - gd k 2) ^ 2 -/ ring
      have M : e (3*n+1)*e (3*n+1) = e (3*n)*e (3*n+2) := by simp only [e,← exp_add,r,s]; congr 1; /-> ⊢ (-gd (3 * n + 1) 0 * PP y - gd (3 * n + 1) 1 * (y.ofLp 2 - gd (3 * n) 2) ^ 2) / 2 + (-gd (3 * n + 1) 0 * PP y - gd (3 * n + 1) 1 * (y.ofLp 2 - gd (3 * n) 2) ^ 2) / 2 = (-gd (3 * n) 0 * PP y - gd (3 * n) 1 * (y.ofLp 2 - gd (3 * n) 2) ^ 2) / 2 + (-gd (3 * n + 2) 0 * PP y - gd (3 * n + 2) 1 * (y.ofLp 2 - gd (3 * n) 2) ^ 2) / 2 -/ linear_combination PP y/2*p+(y 2-gd (3*n) 2)^2/2*q
      rw [Nat.mul_succ]; simp only [EV,ES,sum_range_succ,E,M] at ih ⊢
      --> ih : 0 ≤ ∑ x ∈ range (3 * n), gd x 3 * (e x * e x)
      --> ⊢ 0 ≤ ∑ x ∈ range (3 * n), gd x 3 * (e x * e x) + gd (3 * n) 3 * (e (3 * n) * e (3 * n)) + gd (3 * n + 1) 3 * (e (3 * n) * e (3 * n + 2)) + gd (3 * n + 2) 3 * (e (3 * n + 2) * e (3 * n + 2))
      refine nonneg_of_mul_nonneg_right ?_ t
      --> ⊢ 0 ≤ gd (3 * n) 3 * (… + …)
      linear_combination gd (3*n) 3*ih+sq_nonneg (gd (3*n) 3*e (3*n)+gd (3*n+1) 3*e (3*n+2)/2)+e (3*n+2)^2/4*u
  rw [show ng=3*(ng/3) by omega]; /-> ⊢ 0 ≤ EV GS (3 * (ng / 3)) y -/ exact H _ le_rfl
def LS (α : ℝ) (y : Space) := chi y*(rr y*(4*beta^2*isr α y+4*beta*isr α y^3+3*isr α y^5)-3*(2*beta*isr α y+isr α y^3))
lemma nice_sing {α : ℝ} (a : 0 < α) (b : 0 < beta) : Nice (fun y => g0*(chi y*isr α y)) fun y => g0*LS α y := by
  have R y : rr y = ∑ k, y k^2 := by simp [rr,PP,Fin.sum_univ_three]
  have P y := add_pos_of_nonneg_of_pos (rr0 y) a
  --> P : ∀ (y : Space), 0 < rr y + α
  have sr : ContDiff ℝ (⊤:ℕ∞) rr := by unfold rr PP; /-> ⊢ ContDiff ℝ ↑⊤ fun y => y.ofLp 0 ^ 2 + y.ofLp 1 ^ 2 + y.ofLp 2 ^ 2 -/ fun_prop
  have sc : ContDiff ℝ (⊤:ℕ∞) chi := by unfold chi; /-> ⊢ ContDiff ℝ ↑⊤ fun y => rexp (-beta * rr y) -/ fun_prop
  have si : ContDiff ℝ (⊤:ℕ∞) (isr α) := contDiff_const.div ((sr.add contDiff_const).sqrt fun y => (P y).ne') fun y => (sqrt_pos.2 (P y)).ne'
  have dr (y : Space) k : HasDerivAt (fun t : ℝ => rr (y+t•ek k)) (2*y k) 0 := by
    simp only [R]; /-> ⊢ HasDerivAt (fun t => ∑ x, (y + t • ek k).ofLp x ^ 2) (2 * y.ofLp k) 0 -/ exact (HasDerivAt.fun_sum fun j _ => (coord_d y k j).fun_pow 2).congr_deriv (by simp)
  have dc (y : Space) k : HasDerivAt (fun t : ℝ => chi (y+t•ek k)) (-2*beta*y k*chi y) 0 := ((dr y k).const_mul _).exp.congr_deriv (by simp [chi]; /-> y : Space;  k : Fin 3  ⊢ rexp (-(beta * rr y)) * (beta * (2 * y.ofLp k)) = 2 * beta * y.ofLp k * rexp (-(beta * rr y)) -/ ring)
  have di (y : Space) k : HasDerivAt (fun t : ℝ => isr α (y+t•ek k)) (-y k*isr α y^3) 0 := ((hasDerivAt_const _ _).fun_div (((dr y k).add_const α).sqrt (P _).ne') (sqrt_pos.2 (P _)).ne').congr_deriv (by simp only [isr,zero_smul,add_zero]; /-> y : Space;  k : Fin 3  ⊢ (0 * √(rr y + α) - 1 * (2 * y.ofLp k / (2 * √(rr y + α)))) / √(rr y + α) ^ 2 = -y.ofLp k * (1 / √(rr y + α)) ^ 3 -/ ring)
  have bi y : |isr α y| ≤ 1/√α := by rw [isr,abs_of_nonneg (by positivity)]; gcongr; /-> ⊢ α ≤ rr y + α -/ linarith [rr0 y]
  refine ⟨by fun_prop,fun k y => -g0*(y k*chi y*(2*beta*isr α y+isr α y*isr α y*isr α y)),fun k y => g0*chi y*(y k^2*(4*beta^2*isr α y+4*beta*isr α y^3+3*isr α y^5)-(2*beta*isr α y+isr α y^3)),fun _ => by fun_prop,
    fun k y => (((dc y k).fun_mul (di y k)).const_mul _).congr_deriv (by simp; ring),fun k y => ((((coord_d y k k).fun_mul (dc y k)).fun_mul (((di y k).const_mul _).fun_add (((di y k).fun_mul (di y k)).fun_mul (di y k)))).const_mul _).congr_deriv (by simp; /-> k : Fin 3;  y : Space  ⊢ (long) -/ ring),
    fun y => by simp only [LS,R,Fin.sum_univ_three]; ring,⟨_,fun y => (le_abs_self _).trans (amul (ar _) (amul (A := 1) ?_ (bi y)))⟩,fun k => ⟨_,fun y => amul (ar _) (amul (A := 1+1/beta) ?_ (aadd (amul (ar _) (bi y)) (amul (amul (bi y) (bi y)) (bi y))))⟩⟩
  --> y : Space  ⊢ |chi y| ≤ 1
  · simpa [chi] using mul_nonneg b.le (rr0 y)
  --> k : Fin 3;  y : Space  ⊢ |y.ofLp k * chi y| ≤ 1 + 1 / beta
  · rw [chi,neg_mul,R]; /-> ⊢ |y.ofLp k * rexp (-(beta * ∑ k, y.ofLp k ^ 2))| ≤ 1 + 1 / beta -/ exact lin_exp b (mul_le_mul_of_nonneg_left (single_le_sum (fun k _ => sq_nonneg (y k)) (mem_univ k)) b.le)
lemma LS_le {a : ℝ} (h : 0 < a) (b : 0 < beta) (y : Space) : LS (a^2) y+4*π*spike a ‖y-!₂[0,0,0]‖ ≤ chi y*isr (a^2) y*(4*beta^2*rr y-2*beta)+3*beta^2*a := by
  have n : ‖y-!₂[0,0,0]‖^2 = rr y := by simp [q2_norm,q2,rr,PP,Fin.sum_univ_three]
  have c0 : 0 < chi y := exp_pos _
  have c1 : 0 ≤ chi y-1+beta*(rr y+a^2) := by unfold chi; /-> ⊢ 0 ≤ rexp (-beta * rr y) - 1 + beta * (rr y + a ^ 2) -/ linear_combination add_one_le_exp (-beta*rr y)+a^2*b.le
  have s0 : a ≤ √(rr y+a^2) := le_sqrt_of_sq_le (by linarith [rr0 y])
  have e : rr y = √(rr y+a^2)^2-a^2 := by rw [sq_sqrt (add_nonneg (rr0 y) (sq_nonneg _))]; /-> ⊢ rr y = rr y + a ^ 2 - a ^ 2 -/ ring
  simp only [LS,spike,isr,n]; generalize √(rr y+a^2) = s at *
  --> s : ℝ;  s0 : a ≤ s;  e : rr y = s ^ 2 - a ^ 2
  --> ⊢ chi y * (rr y * (4 * beta ^ 2 * (1 / s) + 4 * beta * (1 / s) ^ 3 + 3 * (1 / s) ^ 5) - 3 * (2 * beta * (1 / s) + (1 / s) ^ 3)) + 4 * π * (3 * a ^ 2 / (4 * π * s ^ 5)) ≤ chi y * (1 / s) * (4 * beta ^ 2 * rr y - 2 * beta) + 3 * beta ^ 2 * a
  have := h.trans_le s0; have := sub_nonneg.2 s0
  --> this✝ : 0 < s;  this : 0 ≤ s - a
  refine le_of_sub_nonneg ((by positivity : 0 ≤ 3*a^2*(chi y-1+beta*(rr y+a^2))*(1/s^5+beta/s^3)+beta*chi y*a^2/s^3+3*beta^2*a*(s-a)/s).trans_eq ?_)
  --> ⊢ 3 * a ^ 2 * (chi y - 1 + beta * (rr y + a ^ 2)) * (1 / s ^ 5 + beta / s ^ 3) + beta * chi y * a ^ 2 / s ^ 3 + 3 * beta ^ 2 * a * (s - a) / s = … - (chi y * (rr y * (4 * beta ^ 2 * (1 / s) + 4 * beta * (1 / s) ^ 3 + 3 * (1 / s) ^ 5) - 3 * (2 * beta * (1 / s) + (1 / s) ^ 3)) + 4 * π * (3 * a ^ 2 / (4 * π * s ^ 5)))
  rw [e]; field_simp; /-> ⊢ a * (a * (3 * (chi y - 1 + beta * (s ^ 2 - a ^ 2 + a ^ 2)) * (1 + beta * s ^ 2) + chi y * beta * s ^ 2) + 3 * beta ^ 2 * s ^ 4 * (s - a)) = beta * s ^ 4 * (chi y * (beta * (s ^ 2 - a ^ 2) * 4 - 2) + 3 * a * beta * s) - (chi y * ((s ^ 2 - a ^ 2) * (beta * s ^ 2 * 4 * (beta * s ^ 2 + 1) + 3) - 3 * s ^ 2 * (beta * s ^ 2 * 2 + 1)) + 3 * a ^ 2) -/ ring
end
noncomputable section
open MeasureTheory Finset Real Numerics
set_option maxHeartbeats 2000000
lemma Tail.ev {T n} (h : Tail T n) {y} (k : 16384^2 ≤ rr y) : -(1/10^8) ≤ EV T n y ∧ EV T n y ≤ 1/10^8 := by
  have p : 0 ≤ PP y := by unfold PP; /-> ⊢ 0 ≤ y.ofLp 0 ^ 2 + y.ofLp 1 ^ 2 -/ positivity
  have : |EV T n y| *rr y ≤ 1 := h.le p (sq_nonneg _) (by linarith) k
  exact abs_le.1 (by nlinarith [abs_nonneg (EV T n y)])
lemma far_mf (F : Facts) {pb} (hp : pb < 2) {y} (k : 16384^2 ≤ rr y) : -0.002 ≤ Vn y ∧ -lev pb-0.001 ≤ mf pb y := by
  have H (z : ℝ) (h : z^2 ≤ 2) : 1/‖y-!₂[0,0,z]‖ ≤ 1/10000 := one_div_le_one_div_of_le (by norm_num) (le_of_sq_le_sq (by
    --> z : ℝ;  h : z ^ 2 ≤ 2  ⊢ 10000 ^ 2 ≤ ‖y - !₂[0, 0, z]‖ ^ 2
    have p : 0 ≤ PP y := by unfold PP; positivity
    rw [nrm_ax]; unfold rr at k; linarith [sq_nonneg (y 2-2*z)]) (norm_nonneg _))
  unfold Vn mf phi dgn
  --> ⊢ -2e-3 ≤ -6 * (1 / ‖y - !₂[0, 0, -1.274]‖) + -6 * (1 / ‖y - !₂[0, 0, 1.274]‖) ∧ -lev pb - 1e-3 ≤ EV (PH pb) (nk pb * 8) y - EV (DG pb) (nk pb) y / 2 - lev pb
  exact ⟨by linarith [H 1.274 (by norm_num),H (-1.274) (by norm_num)],by linarith [(Tail.ev (T := PH pb) (f_tPH F pb hp) k).1,(Tail.ev (T := DG pb) (f_tDG F pb hp) k).2]⟩
@[fun_prop] lemma mf_c (pb) : Continuous (mf pb) := by unfold mf phi dgn; /-> ⊢ Continuous fun y => EV (PH pb) (nk pb * 8) y - EV (DG pb) (nk pb) y / 2 - lev pb -/ fun_prop
@[fun_prop] lemma UU_c : Continuous UU := by unfold UU phi dgn; /-> ⊢ Continuous fun y => U0 + EV (PH 0) (nk 0 * 8) y - lam / 2 * EV (DG 0) (nk 0) y -/ fun_prop
lemma ob0 (F : Facts) : OB (fun _ => 1/2) (fun y => Vn y+mf 0 y) (Fn 0) :=
  ob F two_pos continuous_const (by norm_num) (good_V.add (good_c (mf_c 0))) (fun y k => by obtain ⟨a,b⟩ := far_mf F two_pos k; linarith [(f_par F).2.2.2.2.2.2.2.1]) fun j hj i hi => cell0_ok (f_cell0 F j hj i hi)
lemma GG0 (F : Facts) (α y) : 0 ≤ GG α y := by have := GS_pos F y; have := (f_par F).2.2.2.2.1; unfold GG chi isr; /-> this✝ : 0 ≤ EV GS ng y;  this : 0 < g0  ⊢ 0 ≤ EV GS ng y + g0 * (rexp (-beta * rr y) * (1 / √(rr y + α))) -/ positivity
lemma far_w (F : Facts) (α : ℝ) (a0 : 0 ≤ α) (y) (k : 16384^2 ≤ rr y) : 0 ≤ ww α y := by
  obtain ⟨l0,l1,b0,b1,g,-,u,-,e⟩ := f_par F
  --> l0 : 1 < lam;  l1 : lam ≤ 10;  b0 : 1 ≤ beta;  b1 : beta ≤ 20;  g : 0 < g0;  u : 0 ≤ U0 + 10
  --> e : lev 1 ≤ -2e-2
  obtain ⟨a,b⟩ := far_mf F one_lt_two k
  --> a : -2e-3 ≤ Vn y;  b : -lev 1 - 1e-3 ≤ mf 1 y
  have U : 0 ≤ Vn y+UU y+11 := by
    unfold UU phi dgn; /-> ⊢ 0 ≤ Vn y + (U0 + EV (PH 0) (nk 0 * 8) y - lam / 2 * EV (DG 0) (nk 0) y) + 11 -/ nlinarith [(Tail.ev (T := PH 0) (f_tPH F 0 two_pos) k).1,(Tail.ev (T := DG 0) (f_tDG F 0 two_pos) k).2]
  have A := mul_nonneg (GG0 F α y) U
  --> A : 0 ≤ GG α y * (Vn y + UU y + 11)
  have B : 0 ≤ g0*(chi y*isr α y) := by unfold chi isr; /-> ⊢ 0 ≤ g0 * (rexp (-beta * rr y) * (1 / √(rr y + α))) -/ positivity
  have r := rr0 y
  --> r : 0 ≤ rr y
  have t : 10^8 ≤ beta*rr y := by nlinarith
  have c : chi y*(beta*rr y) ≤ 2/10^8 := by
    rw [chi,neg_mul,exp_neg,inv_mul_le_iff₀ (exp_pos _)]; /-> ⊢ beta * rr y ≤ rexp (beta * rr y) * (2 / 10 ^ 8) -/ nlinarith only [t,quadratic_le_exp_of_nonneg (show 0 ≤ beta*rr y by linarith)]
  have i : isr α y ≤ 1 := div_le_one_of_le₀ (one_le_sqrt.2 (by linarith)) (sqrt_nonneg _)
  have c0 : 0 < chi y := exp_pos _
  have i0 : 0 ≤ isr α y := by unfold isr; /-> ⊢ 0 ≤ 1 / √(rr y + α) -/ positivity
  have C : g0*isr α y*beta*(chi y*(beta*rr y)) ≤ 10*1*20*(2/10^8) := by gcongr; /-> ⊢ g0 ≤ 10 -/ exact (f_par F).2.2.2.2.2.1
  have D := mul_nonneg B (show 0 ≤ beta*(beta*rr y)+2*beta-44 by nlinarith only [t,b0])
  --> D : 0 ≤ g0 * (chi y * isr α y) * (beta * (beta * rr y) + 2 * beta - 44)
  unfold ww GG LL; unfold GG at A
  --> A : 0 ≤ (EV GS ng y + g0 * (chi y * isr α y)) * (Vn y + UU y + 11)
  --> ⊢ 0 ≤ (1 + 4 * (EV GS ng y + g0 * (chi y * isr α y))) * Vn y + (mf 1 y + 4 * (EV GS ng y + g0 * (chi y * isr α y)) * UU y - (EV LG ng y + g0 * (chi y * isr α y * (4 * beta ^ 2 * rr y - 2 * beta))))
  linarith [(Tail.ev (T := GS) (f_tGS F) k).2,(Tail.ev (T := LG) (f_tLG F) k).2]
lemma HI.ae {X : Type} [MeasureSpace X] {f g : X → ℝ} {a b} (h : HI f a) (k : HI g b) (l : ∀ᵐ x, f x ≤ g x) : a ≤ b := h.2 ▸ k.2 ▸ integral_mono_ae h.1 k.1 l
lemma sum_mf (pb) {n} (x : Cfg n) : ∑ i, mf pb (x i) = ∑ i, phi pb (x i)-(∑ i, dgn pb (x i))/2-n*lev pb := by simp [mf,sum_div]
lemma den_ge (F : Facts) {pb} (hp : pb < 2) (E) (ψ : Cfg 10 → ℝ) : ∀ᵐ x, ∑ i, (1/2*gr ψ i x+(Vn (x i)+mf pb (x i))*ψ x^2) ≤ den E ψ x+(E-10*lev pb+Gram pb/2)*ψ x^2 := by
  filter_upwards [ae_inj] with x h
  --> x : Cfg 10;  h : ∀ (i j : Fin 10), i ≠ j → x i ≠ x j
  have := ons F hp x h (fun _ => 1) (by simp); simp only [one_mul] at this
  --> this : 2 * ∑ x_1, phi pb (x x_1) ≤ ∑ x_1, ∑ x_2, 1 / ‖x x_1 - x x_2‖ + ∑ x_1, dgn pb (x x_1) + Gram pb
  simp only [sum_add_distrib,← mul_sum,← sum_mul,sum_mf,den,Cl]; push_cast
  --> ⊢ 1 / 2 * ∑ i, gr ψ i x + (∑ x_1, Vn (x x_1) + (∑ i, phi pb (x i) - (∑ i, dgn pb (x i)) / 2 - 10 * lev pb)) * ψ x ^ 2 ≤ 1 / 2 * ∑ i, gr ψ i x + (∑ x_1, Vn (x x_1) + 1 / 2 * ∑ i, ∑ j, 1 / ‖x i - x j‖ - E) * ψ x ^ 2 + …
  linear_combination ψ x^2/2*this
lemma nine (F : Facts) {s : Fin 9 → Prop} {E} (L : Low s E) (hE : E ≤ Etr) {ψ} (T : Test ψ) (an : Anti s ψ) (y) : 0 ≤ ∫ x, den E ψ x+(Wr y x-UU y)*ψ x^2 := by
  obtain ⟨a,ha,p⟩ := (ob0 F).many continuous_const (fun i => (good_Vi i).add (good_c (by fun_prop))) T an
  --> a : ℝ;  ha : HI (fun x => ∑ i, (1 / 2 * gr ψ i x + (Vn (x i) + mf 0 (x i)) * ψ x ^ 2)) a
  --> p : 0 ≤ a + Fn 0 * (2 * ∫ (x : Cfg (8 + 1)), ψ x ^ 2)
  have l := (f_par F).1; have l0 : 0 < lam := by linarith
  --> l : 1 < lam
  have I : Integrable fun x => den E ψ x+(Wr y x-UU y)*ψ x^2 := (T.di E).add ((good_sum fun j => good_pt j y).add (good_c (continuous_const (y := -UU y))) _ T.cc.sq)
  have q := (ha.add ((hi T.cc.sq.int).mul (2*Fn 0))).ae (((hi I).mul lam).sub ((hi (T.di E)).mul (lam-1))) (by
    --> ⊢ ∀ᵐ (x : Cfg (8 + 1)), ∑ i, (1 / 2 * gr ψ i x + (Vn (x i) + mf 0 (x i)) * ψ x ^ 2) + 2 * Fn 0 * ψ x ^ 2 ≤ lam * (den E ψ x + (Wr y x - UU y) * ψ x ^ 2) - (lam - 1) * den E ψ x
    filter_upwards [ae_inj,ae_all_iff.2 fun j => Measure.ae_eval_ne (fun _ : Fin 9 => (volume : Measure Space)) j y] with x h k
    --> x : Cfg (8 + 1);  h : ∀ (i j : Fin (8 + 1)), i ≠ j → x i ≠ x j;  k : ∀ (i : Fin 9), x i ≠ y
    have := ons F two_pos (Fin.cons y x : Cfg (9+1)) (fun i j e => (Fin.cons_injective_iff.2 ⟨fun ⟨j,e⟩ => k j e,fun i j => not_imp_not.1 (h i j)⟩).ne e) (Fin.cons lam fun _ => 1) (Fin.cases l0.le (by simp))
    --> this : 2 * ∑ i, Fin.cons lam (fun x => 1) i * phi 0 (Fin.cons y x i) ≤ ∑ i, ∑ j, Fin.cons lam (fun x => 1) i * Fin.cons lam (fun x => 1) j * (1 / ‖Fin.cons y x i - Fin.cons y x j‖) + ∑ i, Fin.cons lam (fun x => 1) i * Fin.cons lam (fun x => 1) i * dgn 0 (Fin.cons y x i) + Gram 0
    simp only [Fin.sum_univ_succ (n := 9),Fin.cons_zero,Fin.cons_succ,one_mul,mul_one,sum_add_distrib,sub_self,norm_zero,norm_sub_rev y (x _),← mul_sum,div_zero] at this
    --> this : 2 * (lam * phi 0 y + ∑ x_1, phi 0 (x x_1)) ≤ lam * lam * 0 + lam * ∑ x_1, 1 / ‖x x_1 - y‖ + (lam * ∑ i, 1 / ‖x i - y‖ + ∑ x_1, ∑ x_2, 1 / ‖x x_1 - x x_2‖) + (lam * lam * dgn 0 y + ∑ x_1, dgn 0 (x x_1)) + Gram 0
    have u : U0*lam = 9*lev 0-2*Fn 0-Gram 0/2-Etr := div_mul_cancel₀ _ l0.ne'
    simp only [sum_add_distrib,← mul_sum,← sum_mul,sum_mf,den,Cl,Wr,UU]; push_cast
    linear_combination ψ x^2/2*this+ψ x^2*hE+ψ x^2*u)
  --> q : a + 2 * Fn 0 * ∫ (x : Cfg 9), ψ x ^ 2 ≤ (lam * ∫ (x : Cfg 9), den E ψ x + (Wr y x - UU y) * ψ x ^ 2) - (lam - 1) * ∫ (x : Cfg 9), den E ψ x
  refine nonneg_of_mul_nonneg_right ?_ l0
  --> ⊢ 0 ≤ lam * ∫ (x : Cfg 9), den E ψ x + (Wr y x - UU y) * ψ x ^ 2
  linear_combination p+q+mul_nonneg (sub_pos.2 l).le (L ψ T an)
def rho (a : ℝ) (x : Cfg 10) := ∑ i, spike a ‖x i-!₂[0,0,0]‖
lemma key (F : Facts) {E} (L : Low (fun i : Fin 10 => i.val < 5) E) {a : ℝ} (a0 : 0 < a) (a1 : a < 1/10^10) : ∃ ε > 0, ∀ ψ, Test ψ → Pauli 5 ψ → ∫ x, ψ x^2 = 1 → ∫ x, den E ψ x ≤ ε → mean (rho a) ψ ≤ (Etr-10*lev 1+2*Fn 1+Gram 1/2)/(4*π*g0)+1/10^6 := by
  obtain ⟨-,-,b0,b1,g,-⟩ := f_par F
  --> b0 : 1 ≤ beta;  b1 : beta ≤ 20;  g : 0 < g0
  have hE := trial F L; have b : 0 < beta := by linarith
  --> hE : E ≤ Etr
  have N : Nice (GG (a^2)) _ := (nice_S F ng le_rfl).add (nice_sing (pow_pos a0 2) b)
  --> N : Nice (GG (a ^ 2)) fun y => EV LG ng y + g0 * LS (a ^ 2) y
  have cG := N.1.continuous
  --> cG : Continuous (GG (a ^ 2))
  have ci : Continuous (isr (a^2)) := continuous_const.div (by fun_prop) fun y => by have := rr0 y; /-> y : Space;  this : 0 ≤ rr y  ⊢ √(rr y + a ^ 2) ≠ 0 -/ positivity
  have cL : Continuous (LL (a^2)) := by unfold LL chi; /-> ⊢ Continuous fun y => EV LG ng y + g0 * (rexp (-beta * rr y) * isr (a ^ 2) y * (4 * beta ^ 2 * rr y - 2 * beta)) -/ fun_prop
  have o := ob F one_lt_two (p := fun y => 1/2+2*GG (a^2) y) (w := ww (a^2)) (by fun_prop) (fun y => by linarith [GG0 F (a^2) y]) ((good_V.mul (by fun_prop)).add (good_c (by fun_prop))) (far_w F _ (sq_nonneg a)) fun j hj i hi => cell1_ok g (f_cell1 F j hj i hi) (pow_pos a0 2) (by nlinarith)
  --> o : OB (fun y => 1 / 2 + 2 * GG (a ^ 2) y) (ww (a ^ 2)) (Fn 1)
  obtain ⟨M,M0,st⟩ := L.stat N (δ := π*g0/10^7) (by positivity)
  --> M : ℝ;  M0 : M > 0
  --> st : ∀ (ψ : Cfg 10 → ℝ), Test ψ → Anti (fun i => ↑i < 5) ψ → ∃ a_3, HI (fun x => ∑ i, (GG (a ^ 2) (x i) * den E ψ x - (EV LG ng (x i) + g0 * LS (a ^ 2) (x i)) * ψ x ^ 2 / 4)) a_3 ∧ a_3 ≤ (M * ∫ (x : Cfg 10), den E ψ x) + π * g0 / 10 ^ 7 * ∫ (x : Cfg 10), ψ x ^ 2
  refine ⟨π*g0/10^7/(M+1/4),by positivity,fun ψ T an n1 e => ?_⟩
  --> ψ : (Fin 10 → Space) → ℝ;  T : Test ψ;  an : Pauli 5 ψ;  n1 : ∫ (x : Fin 10 → Space), ψ x ^ 2 = 1
  --> e : ∫ (x : Cfg 10), den E ψ x ≤ π * g0 / 10 ^ 7 / (M + 1 / 4)
  obtain ⟨s,hs,s0⟩ := st ψ T an
  --> s : ℝ
  --> hs : HI (fun x => ∑ i, (GG (a ^ 2) (x i) * den E ψ x - (EV LG ng (x i) + g0 * LS (a ^ 2) (x i)) * ψ x ^ 2 / 4)) s
  --> s0 : s ≤ (M * ∫ (x : Cfg 10), den E ψ x) + π * g0 / 10 ^ 7 * ∫ (x : Cfg 10), ψ x ^ 2
  obtain ⟨m,hm,m0⟩ := o.many (by fun_prop) (fun i => ((good_Vi i).mul (by fun_prop)).add (good_c (by fun_prop))) T an
  --> m : ℝ
  --> hm : HI (fun x => ∑ i, ((1 / 2 + 2 * GG (a ^ 2) (x i)) * gr ψ i x + ww (a ^ 2) (x i) * ψ x ^ 2)) m
  --> m0 : 0 ≤ m + Fn 1 * (2 * ∫ (x : Cfg (9 + 1)), ψ x ^ 2)
  choose u hu u0 using fun i => ustep T (E := E) cG UU_c (GG0 F _) i fun y => nine F (L.hvz i) hE (T.s2 i y) (Anti.s2 an i y) y
  --> u : Fin (9 + 1) → ℝ
  --> hu : ∀ (i : Fin (9 + 1)), HI (fun x => GG (a ^ 2) (x i) * (den E ψ x - gr ψ i x / 2 - (Vn (x i) + UU (x i)) * ψ x ^ 2)) (u i)
  --> u0 : ∀ (i : Fin (9 + 1)), 0 ≤ u i
  have cs : Continuous (spike a) := continuous_const.div (by fun_prop) fun _ => by positivity
  have R : HI (fun x => rho a x*ψ x^2) (mean (rho a) ψ) := hi (T.cc.sq.mul (by unfold rho; fun_prop)).int
  have q := (((R.mul (4*π*g0)).add hm).add (((hi_sum univ fun i _ => hu i).sub hs).mul 4)).ae ((hi (T.di E)).add (HI.mul ⟨T.cc.sq.int,n1⟩ (E-10*lev 1+Gram 1/2+30*g0*beta^2*a))) (by
    --> ⊢ ∀ᵐ (x : Cfg 10), 4 * π * g0 * (rho a x * ψ x ^ 2) + ∑ i, ((1 / 2 + 2 * GG (a ^ 2) (x i)) * gr ψ i x + ww (a ^ 2) (x i) * ψ x ^ 2) + 4 * (∑ i, GG (a ^ 2) (x i) * (den E ψ x - gr ψ i x / 2 - (Vn (x i) + UU (x i)) * ψ x ^ 2) - ∑ i, (GG (a ^ 2) (x i) * den E ψ x - (EV LG ng (x i) + g0 * LS (a ^ 2) (x i)) * ψ x ^ 2 / 4)) ≤ den E ψ x + (E - 10 * lev 1 + Gram 1 / 2 + 30 * g0 * beta ^ 2 * a) * ψ x ^ 2
    filter_upwards [den_ge F one_lt_two E ψ] with x h
    --> x : Cfg 10
    --> h : ∑ i, (1 / 2 * gr ψ i x + (Vn (x i) + mf 1 (x i)) * ψ x ^ 2) ≤ den E ψ x + (E - 10 * lev 1 + Gram 1 / 2) * ψ x ^ 2
    trans ∑ i, (1/2*gr ψ i x+(Vn (x i)+mf 1 (x i))*ψ x^2)+∑ i : Fin 10, 3*g0*beta^2*a*ψ x^2
    --> ⊢ … ≤ ∑ i, (1 / 2 * gr ψ i x + (Vn (x i) + mf 1 (x i)) * ψ x ^ 2) + ∑ i, 3 * g0 * beta ^ 2 * a * ψ x ^ 2
    · simp only [rho,← sum_sub_distrib,sum_mul,mul_sum,← sum_add_distrib]
      refine sum_le_sum fun i _ => ?_
      --> i : Fin 10;  x✝ : i ∈ univ
      --> ⊢ 4 * π * g0 * (spike a ‖x i - !₂[0, 0, 0]‖ * ψ x ^ 2) + … + 4 * (… - …) ≤ 1 / 2 * gr ψ i x + (Vn (x i) + mf 1 (x i)) * ψ x ^ 2 + 3 * g0 * beta ^ 2 * a * ψ x ^ 2
      simp only [ww,LL]; /-> ⊢ … + (… + ((1 + 4 * GG (a ^ 2) (x i)) * Vn (x i) + (mf 1 (x i) + 4 * GG (a ^ 2) (x i) * UU (x i) - (EV LG ng (x i) + g0 * (chi (x i) * isr (a ^ 2) (x i) * (4 * beta ^ 2 * rr (x i) - 2 * beta))))) * ψ x ^ 2) + … ≤ … -/ linear_combination (g0*ψ x^2)*LS_le a0 b (x i)
    --> ⊢ ∑ i, (1 / 2 * gr ψ i x + (Vn (x i) + mf 1 (x i)) * ψ x ^ 2) + ∑ i, 3 * g0 * beta ^ 2 * a * ψ x ^ 2 ≤ …
    · rw [sum_const,card_fin,nsmul_eq_mul]; push_cast; /-> ⊢ … + 10 * (3 * g0 * beta ^ 2 * a * ψ x ^ 2) ≤ … -/ linear_combination h)
  --> q : 4 * π * g0 * mean (rho a) ψ + m + 4 * (∑ i, u i - s) ≤ (∫ (x : Cfg 10), den E ψ x) + (E - 10 * lev 1 + Gram 1 / 2 + 30 * g0 * beta ^ 2 * a) * 1
  rw [n1] at s0 m0; rw [le_div_iff₀ (by positivity)] at e
  --> e : (∫ (x : Cfg 10), den E ψ x) * (M + 1 / 4) ≤ π * g0 / 10 ^ 7
  --> s0 : s ≤ (M * ∫ (x : Cfg 10), den E ψ x) + π * g0 / 10 ^ 7 * 1;  m0 : 0 ≤ m + Fn 1 * (2 * 1)
  have U := sum_nonneg fun i (_ : i ∈ univ) => u0 i
  --> U : 0 ≤ ∑ i, u i
  have B : beta^2*a ≤ 20^2*(1/10^10) := by gcongr
  have B : 30*beta^2*a ≤ π*(32/10^7) := by linarith [pi_gt_three]
  rw [← sub_le_iff_le_add,le_div_iff₀ (by positivity)]
  --> ⊢ (mean (rho a) ψ - 1 / 10 ^ 6) * (4 * π * g0) ≤ Etr - 10 * lev 1 + 2 * Fn 1 + Gram 1 / 2
  linear_combination q+4*U+4*s0+m0+hE+4*e+g0*B
abbrev Mol := molecule 10 5 nuclei
lemma en_eq {ψ} (h : Mol.IsState ψ) (E) : Mol.energy ψ = (∫ x, den E ψ x)+(E+nuclearRepulsion nuclei) := by
  have T : Test ψ := ⟨h.1,h.2.1⟩
  refine (((hi (T.di E)).add (HI.mul ⟨T.cc.sq.int,h.2.2.2⟩ (E+nuclearRepulsion nuclei))).cv (fun x => ?_) (by rw [mul_one])).2
  --> x : Cfg 10
  --> ⊢ kinetic Mol.mass ψ x + Mol.potential x * ψ x ^ 2 = den E ψ x + (E + nuclearRepulsion nuclei) * ψ x ^ 2
  simp only [kinetic,Mol,molecule,cl_eq,den,gr,Dd,ek,← sum_div]; /-> ⊢ (∑ i, ∑ i_1, (fderiv ℝ ψ x) (Pi.single i (EuclideanSpace.single i_1 1)) ^ 2) / (2 * 1) + (Cl x + nuclearRepulsion nuclei) * ψ x ^ 2 = 1 / 2 * ∑ i, ∑ k, (fderiv ℝ ψ x) (Pi.single i (EuclideanSpace.single k 1)) ^ 2 + (Cl x - E) * ψ x ^ 2 + … -/ ring
lemma ground (F : Facts) : Low (fun i : Fin 10 => i.val < 5) (Mol.groundEnergy-nuclearRepulsion nuclei) ∧ ∀ ε > 0, ∃ ψ, Mol.IsState ψ ∧ Mol.energy ψ ≤ Mol.groundEnergy+ε := by
  have A E (h : ∀ ψ, Mol.IsState ψ → 0 ≤ ∫ x, den E ψ x) : Low (fun i : Fin 10 => i.val < 5) E := by
    intro ψ T an
    --> ψ : Cfg 10 → ℝ;  T : Test ψ;  an : Anti (fun i => ↑i < 5) ψ  ⊢ 0 ≤ ∫ (x : Cfg 10), den E ψ x
    by_cases z : ψ=0
    --> z : ψ = 0
    · simp [z,den,gr,Dd]
    --> z : ¬ψ = 0
    obtain ⟨x,hx⟩ := Function.ne_iff.1 z
    --> x : Cfg 10;  hx : ψ x ≠ 0 x
    have N : 0 < ∫ y, ψ y^2 := T.cc.sq.1.integral_pos_of_hasCompactSupport_nonneg_nonzero T.cc.sq.2 (fun _ => sq_nonneg _) (x := x) (pow_ne_zero _ hx)
    obtain ⟨c,c0,e⟩ : ∃ c : ℝ, 0 < c ∧ c^2*∫ y, ψ y^2 = 1 := ⟨√(∫ y, ψ y^2)⁻¹,by positivity,by rw [sq_sqrt (by positivity),inv_mul_cancel₀ N.ne']⟩
    have := h (fun x => c*ψ x) ⟨contDiff_const.mul T.1,T.2.mul_left,fun i j e s x => by simp only [an i j e s,mul_neg],by simpa only [mul_pow,integral_const_mul]⟩
    --> this : 0 ≤ ∫ (x : Cfg 10), den E (fun x => c * ψ x) x
    have b x : den E (fun x => c*ψ x) x = c^2*den E ψ x := by simp [den,gr,Dd,fderiv_const_mul (T.1.differentiable (by simp) x),mul_pow,← mul_sum]; /-> ⊢ 2⁻¹ * (c ^ 2 * ∑ i, ∑ i_1, (fderiv ℝ ψ x) (Pi.single i (ek i_1)) ^ 2) + (Cl x - E) * (c ^ 2 * ψ x ^ 2) = c ^ 2 * (2⁻¹ * ∑ i, ∑ k, (fderiv ℝ ψ x) (Pi.single i (ek k)) ^ 2 + (Cl x - E) * ψ x ^ 2) -/ ring
    simp only [b,integral_const_mul] at this; /-> this : 0 ≤ c ^ 2 * ∫ (a : Cfg 10), den E ψ a -/ exact nonneg_of_mul_nonneg_right this (by positivity)
  have B : BddBelow (Mol.energy '' {ψ | Mol.IsState ψ}) := by
    refine ⟨10*lev 0-Gram 0/2-2*Fn 0+nuclearRepulsion nuclei,?_⟩; rintro _ ⟨ψ,h,rfl⟩
    --> ψ : (Fin 10 → Space) → ℝ;  h : ψ ∈ {ψ | Mol.IsState ψ}
    --> ⊢ 10 * lev 0 - Gram 0 / 2 - 2 * Fn 0 + nuclearRepulsion nuclei ≤ Mol.energy ψ
    have T : Test ψ := ⟨h.1,h.2.1⟩
    obtain ⟨a,ha,p⟩ := (ob0 F).many continuous_const (fun i => (good_Vi i).add (good_c (by fun_prop))) T (s := fun i => i.val < 5) h.2.2.1
    --> a : ℝ;  ha : HI (fun x => ∑ i, (1 / 2 * gr ψ i x + (Vn (x i) + mf 0 (x i)) * ψ x ^ 2)) a
    --> p : 0 ≤ a + Fn 0 * (2 * ∫ (x : Cfg (9 + 1)), ψ x ^ 2)
    have q := ha.ae ((hi (T.di 0)).add (HI.mul ⟨T.cc.sq.int,h.2.2.2⟩ _)) (den_ge F two_pos 0 ψ)
    --> q : a ≤ (∫ (x : Cfg 10), den 0 ψ x) + (0 - 10 * lev 0 + Gram 0 / 2) * 1
    rw [h.2.2.2] at p; rw [en_eq h 0]; /-> p : 0 ≤ a + Fn 0 * (2 * 1)  ⊢ … ≤ (∫ (x : Cfg 10), den 0 ψ x) + (0 + nuclearRepulsion nuclei) -/ linarith
  refine ⟨A _ fun ψ h => ?_,fun ε e => ?_⟩
  --> ψ : (Fin 10 → Space) → ℝ;  h : Mol.IsState ψ
  --> ⊢ 0 ≤ ∫ (x : Cfg 10), den (Mol.groundEnergy - nuclearRepulsion nuclei) ψ x
  · have : Mol.groundEnergy ≤ Mol.energy ψ := csInf_le B ⟨ψ,h,rfl⟩
    linarith [en_eq h (Mol.groundEnergy-nuclearRepulsion nuclei)]
  --> ε : ℝ;  e : ε > 0
  have N : {ψ | Mol.IsState ψ}.Nonempty := by_contra fun k => by linarith [trial F (A (Etr+1) fun ψ h => (k ⟨ψ,h⟩).elim)]
  obtain ⟨_,⟨ψ,h,rfl⟩,k⟩ := Real.lt_sInf_add_pos (N.image Mol.energy) e
  --> ψ : (Fin 10 → Space) → ℝ;  h : ψ ∈ {ψ | Mol.IsState ψ}
  --> k : Mol.energy ψ < sInf (Mol.energy '' {ψ | Mol.IsState ψ}) + ε
  exact ⟨ψ,h,k.le⟩
lemma bounds (F : Facts) : 0 ≤ quantity ∧ quantity ≤ (Etr-10*lev 1+2*Fn 1+Gram 1/2)/(4*π*g0)+1/10^6 := by
  obtain ⟨L,ex⟩ := ground F
  --> L : Low (fun i => ↑i < 5) (Mol.groundEnergy - nuclearRepulsion nuclei)
  --> ex : ∀ ε > 0, ∃ ψ, Mol.IsState ψ ∧ Mol.energy ψ ≤ Mol.groundEnergy + ε
  have K := @key F _ L
  --> K : ∀ {a : ℝ}, 0 < a → a < 1 / 10 ^ 10 → ∃ ε > 0, ∀ (ψ : (Fin 10 → Space) → ℝ), Test ψ → Pauli 5 ψ → ∫ (x : Fin 10 → Space), ψ x ^ 2 = 1 → ∫ (x : Cfg 10), den (Mol.groundEnergy - nuclearRepulsion nuclei) ψ x ≤ ε → mean (rho a) ψ ≤ (Etr - 10 * lev 1 + 2 * Fn 1 + Gram 1 / 2) / (4 * π * g0) + 1 / 10 ^ 6
  generalize (Etr-10*lev 1+2*Fn 1+Gram 1/2)/(4*π*g0)+1/10^6 = B at *
  --> B : ℝ
  --> K : ∀ {a : ℝ}, 0 < a → a < 1 / 10 ^ 10 → ∃ ε > 0, ∀ (ψ : (Fin 10 → Space) → ℝ), Test ψ → Pauli 5 ψ → ∫ (x : Fin 10 → Space), ψ x ^ 2 = 1 → … → mean (rho a) ψ ≤ B
  --> ⊢ 0 ≤ quantity ∧ quantity ≤ B
  have H : ∀ᶠ a in nhdsWithin (0:ℝ) (Set.Ioi 0), 0 ≤ Mol.groundValue (mean (rho a)) ∧ Mol.groundValue (mean (rho a)) ≤ B := by
    filter_upwards [Ioo_mem_nhdsGT (show (0:ℝ) < 1/10^10 by norm_num)] with a h
    --> a : ℝ;  h : a ∈ Set.Ioo 0 (1 / 10 ^ 10)
    obtain ⟨ε,e,k⟩ := K h.1 h.2
    --> ε : ℝ;  e : ε > 0
    --> k : ∀ (ψ : (Fin 10 → Space) → ℝ), Test ψ → Pauli 5 ψ → ∫ (x : Fin 10 → Space), ψ x ^ 2 = 1 → ∫ (x : Cfg 10), den (Mol.groundEnergy - nuclearRepulsion nuclei) ψ x ≤ ε → mean (rho a) ψ ≤ B
    let S := {c | ∃ ε > 0, ∀ ψ, Mol.IsState ψ → Mol.energy ψ ≤ Mol.groundEnergy+ε → c ≤ mean (rho a) ψ}
    have z : 0 ∈ S := ⟨1,one_pos,fun ψ _ _ => by unfold mean rho spike; /-> ψ : (Fin 10 → Space) → ℝ;  x✝¹ : Mol.IsState ψ;  x✝ : Mol.energy ψ ≤ Mol.groundEnergy + 1  ⊢ 0 ≤ ∫ (x : Fin 10 → Space), (∑ i, 3 * a ^ 2 / (4 * π * √(‖x i - !₂[0, 0, 0]‖ ^ 2 + a ^ 2) ^ 5)) * ψ x ^ 2 -/ positivity⟩
    have u : ∀ c ∈ S, c ≤ B := fun c ⟨δ,d,l⟩ => by
      --> c : ℝ;  x✝ : c ∈ S;  δ : ℝ;  d : δ > 0
      --> l : ∀ (ψ : (Fin 10 → Space) → ℝ), Mol.IsState ψ → Mol.energy ψ ≤ Mol.groundEnergy + δ → c ≤ mean (rho a) ψ
      --> ⊢ c ≤ B
      obtain ⟨ψ,s,t⟩ := ex _ (lt_min e d)
      --> ψ : (Fin 10 → Space) → ℝ;  s : Mol.IsState ψ;  t : Mol.energy ψ ≤ Mol.groundEnergy + min ε δ
      exact (l ψ s (by linarith [min_le_right ε δ])).trans (k ψ ⟨s.1,s.2.1⟩ s.2.2.1 s.2.2.2 (by linarith [min_le_left ε δ,en_eq s (Mol.groundEnergy-nuclearRepulsion nuclei)]))
    exact ⟨le_csSup ⟨B,u⟩ z,csSup_le ⟨0,z⟩ u⟩
  obtain ⟨a,b⟩ := Filter.eventually_and.1 H
  --> a : ∀ᶠ (x : ℝ) in nhdsWithin 0 (Set.Ioi 0), 0 ≤ Mol.groundValue (mean (rho x))
  --> b : ∀ᶠ (x : ℝ) in nhdsWithin 0 (Set.Ioi 0), Mol.groundValue (mean (rho x)) ≤ B
  exact ⟨Filter.le_liminf_of_le (Filter.isCoboundedUnder_ge_of_eventually_le _ b) a,Filter.liminf_le_of_frequently_le b.frequently ⟨0,a⟩⟩
end

theorem main : Facts → Claim (0) ∧ ¬Claim (3.203482) :=
  fun F => ⟨(bounds F).1, fun h => by unfold Claim at h; /-> h : 3.203482 ≤ quantity  ⊢ False -/ linarith [(bounds F).2, f_fin F]⟩
```
